# The heaviest star that causality allows: bounds proved in Lean

## Problem

I want a rigorous lower bound on minus the mass of any static, spherical star of dense matter in general relativity, that is, an upper limit on its mass. I assume only that the energy density ε is at least ε₀ at the surface, where the pressure p vanishes, and that sound is no faster than light, so that ε rises inwards at least as fast as p. The bound must hold for every such equation of state and every central pressure. With G = c = ε₀ = 1, the star obeys the Tolman–Oppenheimer–Volkoff equations dm/dr = 4πr²ε and dp/dr = −(ε + p)(m + 4πr³p)/(r(r − 2m)). Limits of this kind are how black holes are told from neutron stars: for ε₀ = 300 MeV/fm³, the unit of mass is 34 Suns. The known value, from my own integration for the stiffest such matter, p = ε − ε₀, is -0.08512801.

## Result

The exact value is -0.08512801102060330262197302346429093689895304488088243493546764795166774037996… The proved lower and upper bounds agree to 29286 decimal places. The bounds differ by 2.9e-29286 of the size of the lower one. The known value quoted above is only approximate.

## The claim in Lean 4

```lean
import Mathlib

/-- The largest square of the speed of sound, dp/dε, that the matter may have. -/
noncomputable def stiffness : ℝ := 1

/-- A static star of radius `R` in general relativity. At the radius `r` it has the pressure `p r` and
the energy density `ε r`, and encloses the mass `m r`. -/
structure IsStar (R : ℝ) (m p ε : ℝ → ℝ) : Prop where
  radius : 0 < R
  continuous : Continuous m ∧ Continuous p ∧ Continuous ε
  centre : m 0 = 0
  surface : p R = 0 ∧ 1 ≤ ε R
  noHorizon : ∀ r ∈ Set.Ioc 0 R, 2 * m r < r
  mass : ∀ r ∈ Set.Ioo 0 R, HasDerivAt m (4 * Real.pi * r ^ 2 * ε r) r
  balance : ∀ r ∈ Set.Ioo 0 R,
    HasDerivAt p (-(ε r + p r) * (m r + 4 * Real.pi * r ^ 3 * p r) / (r * (r - 2 * m r))) r
  /-- The pressure rises inwards, by at most `stiffness` times as much as the energy density. -/
  sound : ∀ a b, 0 ≤ a → a ≤ b → b ≤ R → p b ≤ p a ∧ p a - p b ≤ stiffness * (ε a - ε b)

/-- No star's mass is above `-bound`. -/
def Claim (bound : ℝ) : Prop :=
  ∀ R m p ε, IsStar R m p ε → bound ≤ -m R
```

## Numerical facts

These assertions were checked in ball arithmetic. The proof assumes them, as the proposition `Facts` about exact real numbers, with their definitions in the namespace `Numerics`. A body of `...` stands for an array in the certificate.

```python
# The heaviest star of the stiffest matter, as a Taylor series z(t) in a conformal coordinate t, and its zero mode.
# The precision needed is far above the working precision, so each coefficient is a sum of exact words, one per row.
bits = 16384

def blocks(r: Nat) -> Nat: ...
def start(r: Nat) -> Nat: ...
def rowof(g: Nat) -> Nat: ...
def limb(lv: Nat, j: Nat, q: Nat, k: Nat) -> Real: ...

# Left out here: 3 repetitive lines, which define small.

def short(j: Nat, size: Nat, k: Nat) -> Real:
    return (real(small(j * 64 + k)) - 4611686018427387904) * 0.5 ** 40 if k < size else 0

# Left out here: 3 repetitive lines, which define lit.

def unit(w: Nat) -> Real:
    return 0.5 ** (w * 7517 + 7645)
def word(j: Nat, w: Nat) -> Real:
    return lit(j * 13 + w) * unit(w) - (1024 if w == 0 else 0) if w < 13 else 0

lam = 1 * 0.5 ** 0
ka = 2 * 0.5 ** 0
kb = 2 * 0.5 ** 0
sig = 5999453 * 0.5 ** 23
tmax = 39187 * 0.5 ** 17

# The polynomial coefficients of the differential equation in t.
def cP(k: Nat) -> Real:
    return short(4, 10, k)
def cQ(k: Nat) -> Real:
    return short(5, 11, k)
def cY(k: Nat) -> Real:
    return 0 if k == 0 else sig * cP(k - 1)
@table(70)
def cG(n: Nat) -> Real:
    return sum(cP(k) * cQ(n - k) for k in range(n + 1))
@table(70)
def cH(n: Nat) -> Real:
    return cG(n) + sum(k * cP(k) * cQ(n - k) for k in range(n + 1)) - sum(cP(k) * ((n - k) * cQ(n - k)) for k in range(n + 1))
@table(70)
def cGH(n: Nat) -> Real:
    return sum(cG(k) * cH(n - k) for k in range(n + 1))
@table(70)
def cHH(n: Nat) -> Real:
    return sum(cH(k) * cH(n - k) for k in range(n + 1))
@table(70)
def cW(n: Nat) -> Real:
    return sum(k * cG(k) * cH(n - k) for k in range(n + 1)) - sum(cG(k) * ((n - k) * cH(n - k)) for k in range(n + 1))
@table(4, 70)
def mm(j: Nat, n: Nat) -> Real:
    return sum((cH(k) if j == 0 else cG(k)) * (cHH(n - k) if j < 2 else cGH(n - k) if j == 2 else cW(n - k)) for k in range(n + 1))
def mq(j: Nat, n: Nat) -> Real:
    return sum(cQ(k) * mm(j, n - k) for k in range(n + 1))
def my(j: Nat, n: Nat) -> Real:
    return sum(cY(k) * mm(j, n - k) for k in range(n + 1))
def mz(j: Nat, n: Nat) -> Real:
    return mq(j, n) - lam * my(j, n)
@table(7, 70)
def co(j: Nat, n: Nat) -> Real:
    return (-4 * mz(0, n) - 2 * ka * my(0, n) if j == 0 else
            8 * mz(3, n) - 4 * mz(1, n) - 4 * ka * my(1, n) if j == 1 else
            8 * mz(2, n) if j == 2 else
            (8 * lam + 2 * ka + 2 * kb) * mq(0, n) if j == 3 else
            (4 * lam + 2 * ka + 4 * kb) * mq(1, n) - 8 * lam * mq(3, n) if j == 4 else
            -8 * lam * mq(2, n) if j == 5 else
            (16 * lam + 8 * kb) * mq(2, n))
def weight(j: Nat, k: Nat, n: Nat) -> Real:
    return co(j, k) + n * (co(j + 1, k) + n * co(j + 2, k))

# Toom's multiplication: evaluation at 0, 1, -1, 2, -2, ... and interpolation, at two nested levels.
@table(104, 52)
def Ev(p: Nat, j: Nat) -> Real:
    return 0 if p == 1 else (real(p // 2) if p % 2 == 0 else -real(p // 2)) ** j
@table(2, 104, 52)
def Iv(lv: Nat, j: Nat, q: Nat) -> Real:
    return sum(limb(lv, j, q, k) * real(2) ** (48 * k) for k in range(12))
@table(2)
def Dn(lv: Nat) -> Real:
    return Iv(lv, 0, 0)

# Rounding, by comparisons. The proof uses nothing about it.
def bit3(x: Real, k: Nat, lo: Nat) -> Nat:
    a = lo + (0 if x < real(lo + 4 * k) else 4 * k)
    b = a + (0 if x < real(a + 2 * k) else 2 * k)
    return b + (0 if x < real(b + k) else k)
def bit9(x: Real, k: Nat, lo: Nat) -> Nat:
    return bit3(x, k, bit3(x, 8 * k, bit3(x, 64 * k, lo)))
def two(k: Nat) -> Nat: ...
def whole(x: Real) -> Nat:
    return bit9(x, two(0), bit9(x, two(9), bit9(x, two(18), bit9(x, two(27), bit9(x, two(36), bit9(x, two(45), bit9(x, two(54), 0)))))))
down = 0.5 ** 63
def digits(count: Nat, x: Real, rest: Nat, d: Nat) -> Real:
    k = whole(x)
    a = rest * two(21) + k // two(42)
    b = a % d * two(21) + k // two(21) % two(21)
    c = b % d * two(21) + k % two(21)
    q = real(a // d * two(42) + b // d * two(21) + c // d)
    return q if count == 0 else q + down * digits(count - 1, (x - k) * two(63), c % d, d)
@table(13)
def top(w: Nat) -> Real:
    return unit(w) * real(2) ** 7686
@table(13)
def untop(w: Nat) -> Real:
    return 1 / top(w)
def rounded(x: Real, d: Nat, w: Nat) -> Real:
    return (digits(122, x * untop(w) + d * two(26), 0, d) - two(26)) * top(w)

# Freeing one large table first stops the C library from shrinking its heap after every rounding, which is slow.
def scratch(n: Nat) -> Nat:
    @table(n)
    def zeros(k: Nat) -> Nat:
        return 0
    return zeros(0)
scratched = scratch(3000000)

# Rows below 13 are the words of the star, and the others are those of its zero mode.
def cnt(r: Nat) -> Nat:
    return r // 2 + 1 if r < 13 else r - 13 + 1
def base(r: Nat) -> Nat:
    return start(r) * 40768
def cut(n: Nat, h: Nat) -> Nat:
    return n * min(h, 4) // 4
def p2(m: Nat, k: Nat, c: Nat) -> Nat:
    return m * 40768 + k * 29120 + c
def p1(m: Nat, k: Nat, c: Nat) -> Nat:
    return m // 28 * 40768 + 11648 + m % 28 * 624 + k * 208 + c
def p0(n: Nat, k: Nat) -> Nat:
    return p1(n // 52, 1, n % 52 * 4 + k)

# One table holds the words, their blocks' evaluations, and the halved squares of all of these, in the order of use.
@table(14268800)
def T(i: Nat) -> Real:
    r = rowof(i // 40768)
    b = base(r)
    def sc(x: Real, p: Nat) -> Real:
        return x * T(p) if p < i else 0
    def pr(p: Nat, q: Nat, half: Nat) -> Real:
        return ((T(p) * T(q) * 0.5 if half == 1 else T(p) * T(q)) if q < i else 0) if p < i else 0
    def iv(lv: Nat, j: Nat, q: Nat, p: Nat) -> Real:
        return Iv(lv, j, q) * (T(p) + T(p + 1) if j % 2 == 0 else T(p) - T(p + 1)) if p + 1 < i else 0
    def far(m: Nat, c: Nat) -> Real:
        def f(k: Nat) -> Real:
            return pr(base(k // (m + 1)) + p2(k % (m + 1), 1, c), base(r - k // (m + 1)) + p2(m - k % (m + 1), 1, c), 1 if 2 * (k // (m + 1)) == r else 0)
        n = cnt(r) * (m + 1)
        return sum(f(k) for k in range(n)) if n < 4 else sum(sum(f(cut(n, h) + k) for k in range(cut(n, h + 1) - cut(n, h))) for h in range(8))
    def middle(n: Nat, c: Nat) -> Real:
        def f(q: Nat) -> Real:
            return iv(1, n % 28, q, b + p2(n // 28, 0, c * 56 + 2 * q)) + (0 if n // 28 == 0 else iv(1, n % 28 + 28, q, b + p2(n // 28 - 1, 0, c * 56 + 2 * q)))
        def g(k: Nat) -> Real:
            return pr(base(0) + p1(k, 2, c), b + p1(n - k, 2, c), 1 if r == 0 and n - k < 28 else 0) if k <= n else 0
        return sum(sum(f(cut(28, h) + k) for k in range(cut(28, h + 1) - cut(28, h))) + Dn(1) * sum(g(cut(28, h) + k) for k in range(cut(28, h + 1) - cut(28, h))) for h in range(8)) / Dn(1)
    def near(n: Nat, c: Nat) -> Real:
        def f(q: Nat) -> Real:
            return iv(0, n % 52, q, b + p1(n // 52, 0, c * 104 + 2 * q)) + (0 if n // 52 == 0 else iv(0, n % 52 + 52, q, b + p1(n // 52 - 1, 0, c * 104 + 2 * q)))
        def g0(k: Nat) -> Real:
            return pr(base(0) + p0(k, 3), b + p0(n - k, 3), 1 if r == 0 and n - k < 52 else 0) if k <= n else 0
        def g(k: Nat) -> Real:
            return g0(k) if c == 0 else k * (n - k) * g0(k)
        return sum(sum(f(cut(52, h) + k) for k in range(cut(52, h + 1) - cut(52, h))) + Dn(0) * sum(g(cut(52, h) + k) for k in range(cut(52, h + 1) - cut(52, h))) for h in range(8)) / Dn(0)
    def once(m: Nat, c: Nat) -> Real:
        def f(j: Nat) -> Real:
            return sc(Ev(c % 104, j) * (m * 52 + j) ** (c // 104), b + p0(m * 52 + j, 3))
        return 0 if r == 0 and m == 0 else sum(sum(f(cut(52, h) + k) for k in range(cut(52, h + 1) - cut(52, h))) for h in range(8))
    def twice(m: Nat, c: Nat) -> Real:
        def f(j: Nat) -> Real:
            return sc(Ev(c % 56, j), b + p1(m * 28 + j, 2, c // 56))
        return 0 if r == 0 and m == 0 else sum(sum(f(min(7 * h, 28) + k) for k in range(min(7 * (h + 1), 28) - min(7 * h, 28))) for h in range(4))
    def defect(n: Nat) -> Real:
        def f(k: Nat) -> Real:
            return sc(weight(0, k, n - k), b + p0(n - k, 3)) + sc(weight(3, k, n - k), b + p0(n - k, 0)) + sc(co(6, k), b + p0(n - k, 1)) if k <= n else 0
        carry = 0 if r == 0 or r == 13 else sc(1, base(r - 1) + p0(n, 2)) + sc(weight(0, 0, n), base(r - 1) + p0(n, 3))
        return carry + sum(sum(f(cut(70, h) + k) for k in range(cut(70, h + 1) - cut(70, h))) for h in range(8))
    def solve(n: Nat) -> Real:
        return (0 if n == 0 else (word(5, r) if r < 13 else 1 if r == 13 else 0) if n == 1 else
                rounded(sc(-0.25, b + p0(n, 2)), (n - 1) * (2 * n + 1), r % 13))
    def inner(m: Nat, k: Nat, c: Nat) -> Real:
        return (middle(m, c) if k == 0 else once(m, c) if k == 2 else
                near(m * 52 + c // 4, c % 4) if c % 4 < 2 else
                defect(m * 52 + c // 4) if c % 4 == 2 else solve(m * 52 + c // 4))
    def outer(m: Nat, o: Nat) -> Real:
        return (far(m, o) if o < 11648 else twice(m, o - 29120) if 29120 <= o else
                inner(m * 28 + (o - 11648) // 624, (o - 11648) % 624 // 208, o % 208))
    return outer((i - b) // 40768, (i - b) % 40768)

def rows(v: Nat) -> Nat:
    return 13 if v == 0 else 7
def cA(e: Nat, r: Nat, n: Nat) -> Real:
    return n ** e * T(base(r) + p0(n, 3)) if n < blocks(r) * 1456 else 0
def cS(e: Nat, r: Nat, n: Nat) -> Real:
    return T(base(r) + p0(n, e)) if n < blocks(r) * 1456 else 0

# The series z/t (e = 0) and dz/dt (e = 1) of the star (v = 0) and its zero mode (v = 1), summed at t0 in words.
def cF(v: Nat, e: Nat, n: Nat, w: Nat) -> Real:
    return cA(e, v * 13 + w, n + 1) if w < rows(v) else 0
@table(26)
def tw(w: Nat) -> Real:
    return word(4, w)
@table(6201)
def powers(i: Nat) -> Real:
    j = i // 13
    def get(a: Nat, u: Nat) -> Real:
        return powers(a * 13 + u) if a * 13 + u < i else 0
    return (1 if i == 0 else 0) if j == 0 else rounded(sum(sum(tw(u) * get(j - 1, w - u) for u in range(w + 1)) - get(j, w) for w in range(i % 13 + 1)), 1, i % 13)
def pw(j: Nat, w: Nat) -> Real:
    return powers(j * 13 + w) if w < 13 else 0
@table(2, 2, 120, 26)
def chunk(v: Nat, e: Nat, k: Nat, w: Nat) -> Real:
    return sum(cF(v, e, k * 476 + j, u) * pw(j, w - u) if u < rows(v) and w - u < 13 and k * 476 + j + 1 < blocks(v * 13 + u) * 1456 else 0 for j in range(476) for u in range(w + 1))
@table(6240)
def horner(i: Nat) -> Real:
    j = i // 13
    def get(a: Nat, u: Nat) -> Real:
        return horner(a * 13 + u) if a * 13 + u < i else 0
    def diagonal(w: Nat) -> Real:
        return chunk(j // 240, j // 120 % 2, 119 - j % 120, w) + (0 if j % 120 == 0 else sum(get(j - 1, u) * pw(476, w - u) for u in range(w + 1)))
    return rounded(sum(diagonal(w) - get(j, w) for w in range(i % 13 + 1)), 1, i % 13)
def hw(v: Nat, e: Nat, k: Nat, w: Nat) -> Real:
    return horner(((2 * v + e) * 120 + (119 - k)) * 13 + w) if w < 13 and k < 120 else 0

# The layout of the table.
assert all(blocks(r) * 1456 <= 56784 and all(rowof(start(r) + m) == r for m in range(blocks(r)))
           and all(start(u) + blocks(u) <= start(r) for u in range(r))
           and all(blocks(r) <= blocks(u) and blocks(r) <= blocks(r - u) for u in range(cnt(r))) for r in range(20))

# Interpolation undoes evaluation.
def toom(lv: Nat, l: Nat, j: Nat, a: Nat, b: Nat) -> Real:
    return sum(Iv(lv, j, q) * (Ev(2 * q, a) * Ev(2 * q, b) + (1 if j % 2 == 0 else -1) * (Ev(2 * q + 1, a) * Ev(2 * q + 1, b))) for q in range(l))
assert 0 < Dn(0) and all(toom(0, 52, j, a, b) == (Dn(0) if a + b == j else 0) for j in range(104) for a in range(52) for b in range(52))
assert 0 < Dn(1) and all(toom(1, 28, j, a, b) == (Dn(1) if a + b == j else 0) for j in range(56) for a in range(28) for b in range(28))

# The series nearly solve their equations.
def eta(v: Nat) -> Real:
    return 0.5 ** (97621 if v == 0 else 48970)
def rowres(r: Nat, n: Nat) -> Real:
    return sum(weight(0, k, n - k) * T(base(r) + p0(n - k, 3)) + weight(3, k, n - k) * T(base(r) + p0(n - k, 0)) + co(6, k) * T(base(r) + p0(n - k, 1)) if n - k < blocks(r) * 1456 else 0 for k in range(min(70, n + 1)))
def res(v: Nat, n: Nat) -> Real:
    return sum(rowres(v * 13 + w, n) for w in range(rows(v)))
@table(7103)
def tpow(k: Nat) -> Real:
    return tmax ** (16 * k)
@table(2, 20)
def norm(e: Nat, r: Nat) -> Real:
    return sum(abs(cA(e, r, n)) for n in range(56784))
def reach(v: Nat, w: Nat) -> Nat:
    return blocks(v * 13 + w) * 1456 if w < rows(v) else 0
def dropped(v: Nat, e: Nat) -> Real:
    return sum(norm(e, u) * norm(e, v * 13 + w) * tmax ** reach(v, u + w) for u in range(13) for w in range(rows(v)))
assert all(cA(e, r, 0) == 0 and cS(e, r, 0) == 0 and cS(e, r, 1) == 0 for e in range(2) for r in range(20))
assert all(abs(co(j, k)) <= 1099511627776 for j in range(7) for k in range(70))
assert all(dropped(v, e) <= eta(v) for v in range(2) for e in range(2))
assert all(res(v, 0) == 0 and res(v, 1) == 0 and all(abs(res(v, n)) * tpow(n // 16) <= eta(v) for n in range(113638)) for v in range(2))

# Their values at t0.
def full(v: Nat, e: Nat, n: Nat) -> Real:
    return sum(cF(v, e, n, w) for w in range(13))
assert sum(pw(0, w) for w in range(13)) == 1
assert all(abs(sum(sum(tw(u) * pw(j, w - u) for u in range(w + 1)) - pw(j + 1, w) for w in range(26))) <= eta(0) for j in range(476))
assert all(abs(sum(chunk(v, e, k, w) + sum(hw(v, e, k + 1, u) * pw(476, w - u) for u in range(w + 1)) - hw(v, e, k, w) for w in range(26))) <= eta(0)
           and abs(sum(hw(v, e, k + 1, w) for w in range(13))) <= 1152921504606846976
           and all(abs(full(v, e, k * 476 + j)) <= 1152921504606846976 for j in range(476)) for v in range(2) for e in range(2) for k in range(120))
assert all(abs(sum(hw(v, e, 0, w) - word(2 * v + e, w) for w in range(13))) <= real(2) ** 240 * eta(v) for v in range(2) for e in range(2))

# Their rough copies.
assert all(sum(abs(full(v, e, n) - short(2 * v + e, 30, n)) * (tmax ** n if n < 128 else 0.5 ** n) for n in range(57120)) <= 0.5 ** 24 for v in range(2) for e in range(2))
assert abs(sum(word(4, w) for w in range(13))) <= 1
```

The certificate's arrays, by value or by size: blocks = [39, 36, 33, 30, 27, 24, 21, 18, 15, 12, 9, 6, 3, 20, 17, 14, 11, 8, 5, 2]; start = [0, 39, 75, 108, 138, 165, 189, 210, 228, 243, 255, 264, 270, 273, 293, 310, 324, 335, 343, 348, 350]; limb: 2 × 104 × 52 × 12; two: 64; rowof: 350.

## Proof

Comments that start with `-->` or `/->` are Lean's own output: what is new in the first goal and its hypotheses before the next tactic, apart from very long entries. In them, … is a subterm that hasn't changed since that goal or hypothesis was last shown.

```lean
/-! ## Calculus: fences, inverse functions, and exact solutions near approximate ones -/
section Calculus
open Set Filter Topology

theorem mvt_ex {f : ℝ → ℝ} {a b : ℝ} {P : ℝ → Prop} (hab : a < b) (hc : ContinuousOn f (Icc a b))
    (hd : ∀ x ∈ Ioo a b, ∃ d, HasDerivAt f d x ∧ P d) : ∃ d, P d ∧ f b - f a = d * (b - a) := by
  choose! g hg using hd
  --> g : ℝ → ℝ;  hg : ∀ x ∈ Ioo a b, HasDerivAt f (g x) x ∧ P (g x)
  obtain ⟨c, hc, h⟩ := exists_hasDerivAt_eq_slope f g hab hc fun x hx => (hg x hx).1
  --> c : ℝ;  hc : c ∈ Ioo a b;  h : g c = (f b - f a) / (b - a)
  exact ⟨g c, (hg c hc).2, by rw [h, div_mul_cancel₀]; /-> ⊢ b - a ≠ 0 -/ linarith⟩

theorem mvt_le {f : ℝ → ℝ} {a b C : ℝ} (hab : a ≤ b) (hc : ContinuousOn f (Icc a b))
    (hd : ∀ x ∈ Ioo a b, ∃ d, HasDerivAt f d x ∧ d ≤ C) : f b - f a ≤ C * (b - a) := by
  rcases hab.eq_or_lt with rfl | h
  --> hab : a ≤ a;  hc : ContinuousOn f (Icc a a);  hd : ∀ x ∈ Ioo a a, ∃ d, HasDerivAt f d x ∧ d ≤ C
  --> ⊢ f a - f a ≤ C * (a - a)
  · simp
  --> h : a < b
  obtain ⟨d, h1, h2⟩ := mvt_ex h hc hd
  --> d : ℝ;  h1 : d ≤ C;  h2 : f b - f a = d * (b - a)
  nlinarith

theorem mvt_abs {f : ℝ → ℝ} {a b C : ℝ} (hab : a ≤ b) (hc : ContinuousOn f (Icc a b))
    (hd : ∀ x ∈ Ioo a b, ∃ d, HasDerivAt f d x ∧ |d| ≤ C) : |f b - f a| ≤ C * (b - a) := by
  rcases hab.eq_or_lt with rfl | h
  --> hab : a ≤ a;  hc : ContinuousOn f (Icc a a);  hd : ∀ x ∈ Ioo a a, ∃ d, HasDerivAt f d x ∧ |d| ≤ C
  --> ⊢ |f a - f a| ≤ C * (a - a)
  · simp
  --> h : a < b
  obtain ⟨d, h1, h2⟩ := mvt_ex h hc hd
  --> d : ℝ;  h1 : |d| ≤ C;  h2 : f b - f a = d * (b - a)
  rw [h2, abs_mul, abs_of_pos (sub_pos.2 h)]
  --> ⊢ |d| * (b - a) ≤ C * (b - a)
  nlinarith

theorem fence {f : ℝ → ℝ} {a b : ℝ} (hc : ContinuousOn f (Icc a b)) (h0 : f a ≤ 0)
    (hd : ∀ x ∈ Ioo a b, 0 < f x → ∃ d, HasDerivAt f d x ∧ d ≤ 0) : ∀ x ∈ Icc a b, f x ≤ 0 := by
  intro x hx
  --> x : ℝ;  hx : x ∈ Icc a b
  have hc' := hc.mono (Icc_subset_Icc_right hx.2)
  --> hc' : ContinuousOn f (Icc a x)
  have hk : IsCompact (Icc a x ∩ f ⁻¹' Iic 0) :=
    isCompact_Icc.of_isClosed_subset (hc'.preimage_isClosed_of_isClosed isClosed_Icc isClosed_Iic) inter_subset_left
  obtain ⟨y, ⟨hy, hy0⟩, hmax⟩ := hk.exists_isGreatest ⟨a, ⟨le_rfl, hx.1⟩, h0⟩
  --> y : ℝ;  hmax : y ∈ upperBounds (Icc a x ∩ f ⁻¹' Iic 0);  hy : y ∈ Icc a x;  hy0 : y ∈ f ⁻¹' Iic 0
  have := mvt_le (C := 0) hy.2 (hc'.mono (Icc_subset_Icc_left hy.1)) fun z hz =>
    hd z ⟨hy.1.trans_lt hz.1, hz.2.trans_le hx.2⟩ (by
      --> z : ℝ;  hz : z ∈ Ioo y x  ⊢ 0 < f z
      by_contra h
      --> h : ¬0 < f z  ⊢ False
      exact absurd (hmax ⟨⟨hy.1.trans hz.1.le, hz.2.le⟩, not_lt.1 h⟩) (not_le.2 hz.1))
  --> this : f x - f y ≤ 0 * (x - y)
  have : f y ≤ 0 := hy0
  linarith

theorem exists_inverse {f f' : ℝ → ℝ} {T : ℝ} (hT : 0 < T) (h0 : f 0 = 0) (hc : ContinuousOn f (Icc 0 T))
    (hd : ∀ t ∈ Ioo 0 T, HasDerivAt f (f' t) t ∧ 0 < f' t) :
    StrictMonoOn f (Icc 0 T) ∧ ∃ g : ℝ → ℝ, Continuous g ∧ (∀ x, g x ∈ Icc 0 T) ∧ (∀ t ∈ Icc 0 T, g (f t) = t) ∧
      (∀ x ∈ Icc 0 (f T), f (g x) = x) ∧ ∀ x ∈ Ioo 0 (f T), g x ∈ Ioo 0 T ∧ HasDerivAt g (f' (g x))⁻¹ x := by
  have hm : StrictMonoOn f (Icc 0 T) := by
    intro a ha b hb hab
    --> a : ℝ;  ha : a ∈ Icc 0 T;  b : ℝ;  hb : b ∈ Icc 0 T;  hab : a < b  ⊢ f a < f b
    obtain ⟨d, h1, h2⟩ := mvt_ex (P := (0 < ·)) hab (hc.mono (Icc_subset_Icc ha.1 hb.2)) fun x hx =>
      ⟨_, hd x ⟨ha.1.trans_lt hx.1, hx.2.trans_le hb.2⟩⟩
    --> d : ℝ;  h1 : 0 < d;  h2 : f b - f a = d * (b - a)
    nlinarith
  have hmem : ∀ t ∈ Icc 0 T, f t ∈ Icc 0 (f T) := fun t ht =>
    ⟨h0.ge.trans (hm.monotoneOn ⟨le_rfl, hT.le⟩ ht ht.1), hm.monotoneOn ht ⟨hT.le, le_rfl⟩ ht.2⟩
  have hfT : 0 ≤ f T := (hmem T ⟨hT.le, le_rfl⟩).1
  let F : Icc 0 T → Icc 0 (f T) := fun t => ⟨f t, hmem t t.2⟩
  have hF : StrictMono F := fun a b h => hm a.2 b.2 h
  have hs : Function.Surjective F := fun x => by
    --> x : ↑(Icc 0 (f T))  ⊢ ∃ a, F a = x
    obtain ⟨t, ht, h⟩ := intermediate_value_Icc hT.le hc (show x.1 ∈ Icc (f 0) (f T) by rw [h0]; /-> ⊢ ↑x ∈ Icc 0 (f T) -/ exact x.2)
    --> t : ℝ;  ht : t ∈ Icc 0 T;  h : f t = ↑x
    exact ⟨⟨t, ht⟩, Subtype.ext h⟩
  let e := hF.orderIsoOfSurjective F hs
  let g : ℝ → ℝ := fun x => e.symm (projIcc 0 (f T) hfT x)
  have gc : Continuous g := continuous_subtype_val.comp (e.symm.continuous.comp continuous_projIcc)
  have gm : ∀ x, g x ∈ Icc 0 T := fun x => Subtype.mem _
  have fg : ∀ x ∈ Icc 0 (f T), f (g x) = x := fun x hx => by
    --> x : ℝ;  hx : x ∈ Icc 0 (f T)  ⊢ f (g x) = x
    simp only [g, projIcc_of_mem hfT hx]
    --> ⊢ f ↑(e.symm ⟨x, hx⟩) = x
    exact congrArg Subtype.val (e.apply_symm_apply ⟨x, hx⟩)
  refine ⟨hm, g, gc, gm, fun t ht => hm.injOn (gm _) ht (fg _ (hmem t ht)), fg, fun x hx => ?_⟩
  --> x : ℝ;  hx : x ∈ Ioo 0 (f T)
  have h1 := fg x (Ioo_subset_Icc_self hx)
  --> h1 : f (g x) = x
  have hi : g x ∈ Ioo 0 T := ⟨(gm x).1.lt_of_ne fun h => by rw [← h, h0] at h1; /-> h1 : 0 = x;  h : 0 = g x  ⊢ False -/ exact hx.1.ne h1,
    (gm x).2.lt_of_ne fun h => by rw [h] at h1; /-> h1 : f T = x;  h : g x = T  ⊢ False -/ exact hx.2.ne' h1⟩
  refine ⟨hi, (hd _ hi).1.of_local_left_inverse gc.continuousAt (hd _ hi).2.ne' ?_⟩
  --> ⊢ ∀ᶠ (y : ℝ) in 𝓝 x, f (g y) = y
  filter_upwards [Icc_mem_nhds hx.1 hx.2] using fg

theorem volterra {G : (ℝ → ℝ) → ℝ → ℝ} {g : ℝ → ℝ} {X L η : ℝ} (hX : 0 < X) (hL : 0 < L) (hg : Continuous g)
    (hG : ∀ e, Continuous e → Continuous (G e))
    (lip : ∀ e₁ e₂, Continuous e₁ → Continuous e₂ → ∀ x ∈ Icc 0 X, ∀ d, (∀ y ∈ Icc 0 x, |e₁ y - e₂ y| ≤ d) →
      |G e₁ x - G e₂ x| ≤ L * d)
    (res : ∀ x ∈ Icc 0 X, |g x + ∫ y in (0:ℝ)..x, G (fun _ => 0) y| ≤ η) :
    ∃ e, Continuous e ∧ (∀ x ∈ Icc 0 X, e x = g x + ∫ y in (0:ℝ)..x, G e y) ∧
      ∀ x, |e x| ≤ Real.exp (2 * L * X) * (2 * η) := by
  have hη : 0 ≤ η := (abs_nonneg _).trans (res 0 ⟨le_rfl, hX.le⟩)
  let ex : C(Icc 0 X, ℝ) → ℝ → ℝ := fun f x => Real.exp (2 * L * projIcc 0 X hX.le x) * f (projIcc 0 X hX.le x)
  have exc : ∀ f, Continuous (ex f) := fun f => by simp only [ex]; /-> f : C(↑(Icc 0 X), ℝ)  ⊢ Continuous fun x => Real.exp (2 * L * ↑(projIcc 0 X ⋯ x)) * f (projIcc 0 X ⋯ x) -/ fun_prop
  have ic : ∀ f, Continuous fun x => ∫ y in (0:ℝ)..x, G (ex f) y := fun f =>
    intervalIntegral.continuous_primitive (fun _ _ => (hG _ (exc f)).intervalIntegrable _ _) 0
  let Φ : C(Icc 0 X, ℝ) → C(Icc 0 X, ℝ) := fun f =>
    ⟨fun x => (g x + ∫ y in (0:ℝ)..x, G (ex f) y) / Real.exp (2 * L * x),
      ((hg.add (ic f)).comp continuous_subtype_val).div (by fun_prop) fun _ => (Real.exp_pos _).ne'⟩
  have hΦ : ContractingWith (1 / 2) Φ := by
    refine ⟨by norm_num, LipschitzWith.of_dist_le_mul fun f₁ f₂ => ?_⟩
    --> f₁ f₂ : C(↑(Icc 0 X), ℝ)  ⊢ dist (Φ f₁) (Φ f₂) ≤ ↑(1 / 2) * dist f₁ f₂
    rw [ContinuousMap.dist_le (by positivity)]
    --> ⊢ ∀ (x : ↑(Icc 0 X)), dist ((Φ f₁) x) ((Φ f₂) x) ≤ ↑(1 / 2) * dist f₁ f₂
    rintro ⟨x, hx⟩
    --> x : ℝ;  hx : x ∈ Icc 0 X  ⊢ dist ((Φ f₁) ⟨x, hx⟩) ((Φ f₂) ⟨x, hx⟩) ≤ ↑(1 / 2) * dist f₁ f₂
    simp only [Φ, ContinuousMap.coe_mk, Real.dist_eq]
    --> ⊢ |(g x + ∫ (y : ℝ) in 0..x, G (ex f₁) y) / Real.exp (2 * L * x) - (g x + ∫ (y : ℝ) in 0..x, G (ex f₂) y) / Real.exp (2 * L * x)| ≤ ↑(1 / 2) * dist f₁ f₂
    rw [← sub_div, add_sub_add_left_eq_sub, abs_div, Real.abs_exp, div_le_iff₀ (Real.exp_pos _),
      ← intervalIntegral.integral_sub ((hG _ (exc _)).intervalIntegrable _ _) ((hG _ (exc _)).intervalIntegrable _ _)]
    --> ⊢ |∫ (x : ℝ) in 0..x, G (ex f₁) x - G (ex f₂) x| ≤ ↑(1 / 2) * dist f₁ f₂ * Real.exp (2 * L * x)
    have h1 : ∫ y in (0:ℝ)..x, L * (Real.exp (2 * L * y) * dist f₁ f₂) =
        Real.exp (2 * L * x) * (dist f₁ f₂ / 2) - Real.exp (2 * L * 0) * (dist f₁ f₂ / 2) :=
      intervalIntegral.integral_eq_sub_of_hasDerivAt (f := fun x => Real.exp (2 * L * x) * (dist f₁ f₂ / 2))
        (fun y _ => (((hasDerivAt_id' y).const_mul (2 * L)).exp.mul_const _).congr_deriv (by ring))
        (Continuous.intervalIntegrable (by fun_prop) _ _)
    refine (intervalIntegral.norm_integral_le_of_norm_le (E := ℝ) (g := fun y => L * (Real.exp (2 * L * y) * dist f₁ f₂))
      hx.1 (Eventually.of_forall fun y hy => ?_) (Continuous.intervalIntegrable (by fun_prop) _ _)).trans ?_
    --> y : ℝ;  hy : y ∈ Ioc 0 x  ⊢ ‖G (ex f₁) y - G (ex f₂) y‖ ≤ L * (Real.exp (2 * L * y) * dist f₁ f₂)
    · refine lip _ _ (exc _) (exc _) y ⟨hy.1.le, hy.2.trans hx.2⟩ _ fun z hz => ?_
      --> z : ℝ;  hz : z ∈ Icc 0 y  ⊢ |ex f₁ z - ex f₂ z| ≤ Real.exp (2 * L * y) * dist f₁ f₂
      have hz' : z ∈ Icc 0 X := ⟨hz.1, hz.2.trans (hy.2.trans hx.2)⟩
      simp only [ex, projIcc_of_mem hX.le hz']
      --> ⊢ |Real.exp (2 * L * z) * f₁ ⟨z, hz'⟩ - Real.exp (2 * L * z) * f₂ ⟨z, hz'⟩| ≤ Real.exp (2 * L * y) * dist f₁ f₂
      rw [← mul_sub, abs_mul, Real.abs_exp]
      --> ⊢ Real.exp (2 * L * z) * |f₁ ⟨z, hz'⟩ - f₂ ⟨z, hz'⟩| ≤ Real.exp (2 * L * y) * dist f₁ f₂
      gcongr
      --> ⊢ z ≤ y
      exacts [hz.2, ContinuousMap.dist_apply_le_dist (f := f₁) (g := f₂) _]
    --> ⊢ ∫ (t : ℝ) in 0..x, L * (Real.exp (2 * L * t) * dist f₁ f₂) ≤ ↑(1 / 2) * dist f₁ f₂ * Real.exp (2 * L * x)
    · rw [h1]; norm_num; /-> ⊢ Real.exp (2 * L * x) * (dist f₁ f₂ / 2) ≤ 1 / 2 * dist f₁ f₂ * Real.exp (2 * L * x) + dist f₁ f₂ / 2 -/ nlinarith [dist_nonneg (x := f₁) (y := f₂)]
  have hb := hΦ.dist_fixedPoint_le 0
  --> hb : dist 0 (ContractingWith.fixedPoint Φ hΦ) ≤ dist 0 (Φ 0) / (1 - ↑(1 / 2))
  have hf : Φ (hΦ.fixedPoint Φ) = _ := hΦ.fixedPoint_isFixedPt
  --> hf : Φ (ContractingWith.fixedPoint Φ hΦ) = ContractingWith.fixedPoint Φ hΦ
  generalize hΦ.fixedPoint Φ = f at hb hf
  --> f : C(↑(Icc 0 X), ℝ);  hb : dist 0 f ≤ dist 0 (Φ 0) / (1 - ↑(1 / 2));  hf : Φ f = f
  have h0 : dist 0 (Φ 0) ≤ η := by
    rw [ContinuousMap.dist_le hη]
    --> ⊢ ∀ (x : ↑(Icc 0 X)), dist (0 x) ((Φ 0) x) ≤ η
    rintro ⟨x, hx⟩
    --> x : ℝ;  hx : x ∈ Icc 0 X  ⊢ dist (0 ⟨x, hx⟩) ((Φ 0) ⟨x, hx⟩) ≤ η
    simp only [Φ, ex, ContinuousMap.coe_mk, Real.dist_eq, ContinuousMap.zero_apply, mul_zero, zero_sub, abs_neg,
      abs_div, Real.abs_exp]
    --> ⊢ |g x + ∫ (y : ℝ) in 0..x, G (fun x => 0) y| / Real.exp (2 * L * x) ≤ η
    exact (div_le_self (abs_nonneg _) (Real.one_le_exp (by have := hx.1; positivity))).trans (res x hx)
  refine ⟨ex f, exc f, fun x hx => ?_, fun x => ?_⟩
  --> x : ℝ;  hx : x ∈ Icc 0 X  ⊢ ex f x = g x + ∫ (y : ℝ) in 0..x, G (ex f) y
  · conv_lhs => rw [← hf]
    --> ⊢ ex (Φ f) x = g x + ∫ (y : ℝ) in 0..x, G (ex f) y
    simp only [ex, Φ, projIcc_of_mem hX.le hx, ContinuousMap.coe_mk]
    --> ⊢ Real.exp (2 * L * x) * ((g x + ∫ (y : ℝ) in 0..x, G (fun x => Real.exp (2 * L * ↑(projIcc 0 X ⋯ x)) * f (projIcc 0 X ⋯ x)) y) / Real.exp (2 * L * x)) = g x + ∫ (y : ℝ) in 0..x, G (fun x => Real.exp (2 * L * ↑(projIcc 0 X ⋯ x)) * f (projIcc 0 X ⋯ x)) y
    exact mul_div_cancel₀ _ (Real.exp_pos _).ne'
  --> x : ℝ  ⊢ |ex f x| ≤ Real.exp (2 * L * X) * (2 * η)
  · simp only [ex]
    --> ⊢ |Real.exp (2 * L * ↑(projIcc 0 X ⋯ x)) * f (projIcc 0 X ⋯ x)| ≤ Real.exp (2 * L * X) * (2 * η)
    rw [abs_mul, Real.abs_exp]
    --> ⊢ Real.exp (2 * L * ↑(projIcc 0 X ⋯ x)) * |f (projIcc 0 X ⋯ x)| ≤ Real.exp (2 * L * X) * (2 * η)
    gcongr
    --> ⊢ ↑(projIcc 0 X ⋯ x) ≤ X
    · exact (projIcc 0 X hX.le x).2.2
    --> ⊢ |f (projIcc 0 X ⋯ x)| ≤ 2 * η
    · have := ContinuousMap.dist_apply_le_dist (f := 0) (g := f) (projIcc 0 X hX.le x)
      --> this : dist (0 (projIcc 0 X ⋯ x)) (f (projIcc 0 X ⋯ x)) ≤ dist 0 f
      rw [ContinuousMap.zero_apply, Real.dist_eq, zero_sub, abs_neg] at this
      --> this : |f (projIcc 0 X ⋯ x)| ≤ dist 0 f
      rw [show (1 - ((1 / 2 : NNReal) : ℝ)) = 1 / 2 by norm_num] at hb
      --> hb : dist 0 f ≤ dist 0 (Φ 0) / (1 / 2)
      linarith

/-- A third of the mean of `e` over a ball, as a function of its squared radius. -/
noncomputable def avg (e : ℝ → ℝ) (x : ℝ) : ℝ := ∫ σ in (0:ℝ)..1, σ ^ 2 * e (σ ^ 2 * x)

theorem avg_cont {e : ℝ → ℝ} (h : Continuous e) : Continuous (avg e) :=
  intervalIntegral.continuous_parametric_intervalIntegral_of_continuous' (by fun_prop) _ _

theorem avg_le {e₁ e₂ : ℝ → ℝ} (h₁ : Continuous e₁) (h₂ : Continuous e₂) {x d : ℝ} (hx : 0 ≤ x)
    (h : ∀ y ∈ Icc 0 x, |e₁ y - e₂ y| ≤ d) : |avg e₁ x - avg e₂ x| ≤ d := by
  unfold avg
  --> ⊢ |(∫ (σ : ℝ) in 0..1, σ ^ 2 * e₁ (σ ^ 2 * x)) - ∫ (σ : ℝ) in 0..1, σ ^ 2 * e₂ (σ ^ 2 * x)| ≤ d
  rw [← intervalIntegral.integral_sub (Continuous.intervalIntegrable (by fun_prop) _ _)
    (Continuous.intervalIntegrable (by fun_prop) _ _)]
  --> ⊢ |∫ (x_1 : ℝ) in 0..1, x_1 ^ 2 * e₁ (x_1 ^ 2 * x) - x_1 ^ 2 * e₂ (x_1 ^ 2 * x)| ≤ d
  refine (intervalIntegral.norm_integral_le_of_norm_le_const (E := ℝ) (C := d) fun σ hσ => ?_).trans (by simp)
  --> σ : ℝ;  hσ : σ ∈ uIoc 0 1  ⊢ ‖σ ^ 2 * e₁ (σ ^ 2 * x) - σ ^ 2 * e₂ (σ ^ 2 * x)‖ ≤ d
  rw [uIoc_of_le zero_le_one] at hσ
  --> hσ : σ ∈ Ioc 0 1
  have h1 : σ ^ 2 ≤ 1 := pow_le_one₀ hσ.1.le hσ.2
  rw [Real.norm_eq_abs, ← mul_sub, abs_mul, abs_of_nonneg (sq_nonneg σ)]
  --> ⊢ σ ^ 2 * |e₁ (σ ^ 2 * x) - e₂ (σ ^ 2 * x)| ≤ d
  exact (mul_le_of_le_one_left (abs_nonneg _) h1).trans (h _ ⟨by positivity, mul_le_of_le_one_left hx h1⟩)

theorem avg_deriv {e : ℝ → ℝ} (h : Continuous e) {x : ℝ} (hx : 0 < x) :
    HasDerivAt (avg e) ((e x - 3 * avg e x) / (2 * x)) x := by
  have key : ∀ y, 0 < y → avg e y = (∫ ρ in (0:ℝ)..√y, ρ ^ 2 * e (ρ ^ 2)) / √y ^ 3 := fun y hy => by
    --> y : ℝ;  hy : 0 < y  ⊢ avg e y = (∫ (ρ : ℝ) in 0..√y, ρ ^ 2 * e (ρ ^ 2)) / √y ^ 3
    have hs := Real.sqrt_pos.2 hy
    --> hs : 0 < √y
    have := intervalIntegral.smul_integral_comp_mul_right (a := 0) (b := 1) (fun ρ => ρ ^ 2 * e (ρ ^ 2)) √y
    --> this : √y • ∫ (x : ℝ) in 0..1, (x * √y) ^ 2 * e ((x * √y) ^ 2) = ∫ (x : ℝ) in 0 * √y..1 * √y, x ^ 2 * e (x ^ 2)
    rw [zero_mul, one_mul] at this
    --> this : √y • ∫ (x : ℝ) in 0..1, (x * √y) ^ 2 * e ((x * √y) ^ 2) = ∫ (x : ℝ) in 0..√y, x ^ 2 * e (x ^ 2)
    rw [← this, avg, smul_eq_mul, ← intervalIntegral.integral_const_mul, ← intervalIntegral.integral_div]
    --> ⊢ ∫ (σ : ℝ) in 0..1, σ ^ 2 * e (σ ^ 2 * y) = ∫ (x : ℝ) in 0..1, √y * ((x * √y) ^ 2 * e ((x * √y) ^ 2)) / √y ^ 3
    congr 1; ext σ
    --> σ : ℝ  ⊢ σ ^ 2 * e (σ ^ 2 * y) = √y * ((σ * √y) ^ 2 * e ((σ * √y) ^ 2)) / √y ^ 3
    rw [show e ((σ * √y) ^ 2) = e (σ ^ 2 * y) by rw [mul_pow, Real.sq_sqrt hy.le]]
    --> ⊢ σ ^ 2 * e (σ ^ 2 * y) = √y * ((σ * √y) ^ 2 * e (σ ^ 2 * y)) / √y ^ 3
    field_simp
  have hs := Real.sqrt_pos.2 hx
  --> hs : 0 < √x
  have h1 := ((by fun_prop : Continuous fun ρ : ℝ => ρ ^ 2 * e (ρ ^ 2)).integral_hasStrictDerivAt 0 √x).hasDerivAt
  --> h1 : HasDerivAt (fun u => ∫ (x : ℝ) in 0..u, x ^ 2 * e (x ^ 2)) (√x ^ 2 * e (√x ^ 2)) √x
  have h2 := Real.hasDerivAt_sqrt hx.ne'
  --> h2 : HasDerivAt (fun x => √x) (1 / (2 * √x)) x
  refine (((h1.comp x h2).fun_div (h2.fun_pow 3) (by positivity)).congr_of_eventuallyEq ?_).congr_deriv ?_
  --> ⊢ avg e =ᶠ[𝓝 x] fun y => ((fun u => ∫ (x : ℝ) in 0..u, x ^ 2 * e (x ^ 2)) ∘ Real.sqrt) y / √y ^ 3
  · filter_upwards [lt_mem_nhds hx] using key
  --> ⊢ (√x ^ 2 * e (√x ^ 2) * (1 / (2 * √x)) * √x ^ 3 - ((fun u => ∫ (x : ℝ) in 0..u, x ^ 2 * e (x ^ 2)) ∘ Real.sqrt) x * (↑3 * √x ^ (3 - 1) * (1 / (2 * √x)))) / (√x ^ 3) ^ 2 = (e x - 3 * avg e x) / (2 * x)
  · rw [key x hx]
    --> ⊢ … = (e x - 3 * ((∫ (ρ : ℝ) in 0..√x, ρ ^ 2 * e (ρ ^ 2)) / √x ^ 3)) / (2 * x)
    obtain ⟨r, hr, rfl⟩ : ∃ r, 0 < r ∧ x = r ^ 2 := ⟨√x, hs, (Real.sq_sqrt hx.le).symm⟩
    --> ⊢ (√(r ^ 2) ^ 2 * e (√(r ^ 2) ^ 2) * (1 / (2 * √(r ^ 2))) * √(r ^ 2) ^ 3 - … (r ^ 2) * (↑3 * √(r ^ 2) ^ (3 - 1) * (1 / (2 * √(r ^ 2))))) / (√(r ^ 2) ^ 3) ^ 2 = (e (r ^ 2) - 3 * ((∫ (ρ : ℝ) in 0..√(r ^ 2), ρ ^ 2 * e (ρ ^ 2)) / √(r ^ 2) ^ 3)) / (2 * r ^ 2)
    simp only [Function.comp, Real.sqrt_sq hr.le]
    --> ⊢ (r ^ 2 * e (r ^ 2) * (1 / (2 * r)) * r ^ 3 - (∫ (x : ℝ) in 0..r, x ^ 2 * e (x ^ 2)) * (↑3 * r ^ (3 - 1) * (1 / (2 * r)))) / (r ^ 3) ^ 2 = (e (r ^ 2) - 3 * ((∫ (x : ℝ) in 0..r, x ^ 2 * e (x ^ 2)) / r ^ 3)) / (2 * r ^ 2)
    norm_num
    --> ⊢ (r ^ 2 * e (r ^ 2) * (r⁻¹ * (1 / 2)) * r ^ 3 - … * (3 * r ^ 2 * (r⁻¹ * (1 / 2)))) / (r ^ 3) ^ 2 = …
    field_simp

/-- `(u, w)` solves `2 x u' = w - 3 u` and, up to `η`, `w' = F x u w`, and is regular at the centre. -/
structure Solves (F : ℝ → ℝ → ℝ → ℝ) (X η : ℝ) (u w : ℝ → ℝ) : Prop where
  cu : Continuous u
  cw : Continuous w
  centre : w 0 = 3 * u 0
  du : ∀ x ∈ Ioo 0 X, HasDerivAt u ((w x - 3 * u x) / (2 * x)) x
  dw : ∀ x ∈ Ioo 0 X, ∃ d, HasDerivAt w d x ∧ |d - F x (u x) (w x)| ≤ η

theorem Solves.dw0 {F X u w} (h : Solves F X 0 u w) (x) (hx : x ∈ Ioo 0 X) : HasDerivAt w (F x (u x) (w x)) x := by
  obtain ⟨d, h1, h2⟩ := h.dw x hx
  --> d : ℝ;  h1 : HasDerivAt w d x;  h2 : |d - F x (u x) (w x)| ≤ 0
  exact h1.congr_deriv (sub_eq_zero.1 (abs_nonpos_iff.1 h2))

theorem Solves.exact {F : ℝ → ℝ → ℝ → ℝ} {U W : ℝ → ℝ} {X L η δ : ℝ} (h : Solves F X η U W) (hX : 0 < X) (hX1 : X ≤ 1)
    (hL : 0 < L) (hLX : L * X ≤ 50) (hη : 0 ≤ η) (hδ : 2 ^ 160 * η ≤ δ)
    (hF : ∀ f g : ℝ → ℝ, Continuous f → Continuous g → (∀ x, |f x - U x| ≤ δ) →
      ContinuousOn (fun x => F x (f x) (g x)) (Icc 0 X))
    (lip : ∀ x ∈ Icc 0 X, ∀ u w u' w' d, |u - U x| ≤ δ → |w - W x| ≤ δ → |u' - U x| ≤ δ → |w' - W x| ≤ δ →
      |u - u'| ≤ d → |w - w'| ≤ d → |F x u w - F x u' w'| ≤ L * d) :
    ∃ u w, Solves F X 0 u w ∧ ∀ x ∈ Icc 0 X, |u x - U x| ≤ 2 ^ 160 * η ∧ |w x - W x| ≤ 2 ^ 160 * η := by
  have hδ0 : 0 ≤ δ := le_trans (by positivity) hδ
  have hδ' : -δ ≤ δ := by linarith
  let cl : ℝ → ℝ := fun z => projIcc (-δ) δ hδ' z
  let pj : ℝ → ℝ := fun z => projIcc 0 X hX.le z
  have clc : Continuous cl := by fun_prop
  have clb : ∀ a z, |a + cl z - a| ≤ δ := fun a z => by rw [add_sub_cancel_left]; /-> a z : ℝ  ⊢ |cl z| ≤ δ -/ exact abs_le.2 (projIcc _ _ hδ' z).2
  have cle : ∀ z, |z| ≤ δ → cl z = z := fun z hz => by simp only [cl, projIcc_of_mem hδ' (abs_le.1 hz)]
  have pje : ∀ z ∈ Icc 0 X, pj z = z := fun z hz => by simp only [pj, projIcc_of_mem hX.le hz]
  let G : (ℝ → ℝ) → ℝ → ℝ := fun e x => F (pj x) (U (pj x) + cl (avg e (pj x))) (W (pj x) + cl (e (pj x)))
  have Gc : ∀ e, Continuous e → Continuous (G e) := fun e he =>
    (hF (fun x => U x + cl (avg e x)) (fun x => W x + cl (e x)) (h.cu.add (clc.comp (avg_cont he)))
      (h.cw.add (clc.comp he)) fun x => clb _ _).comp_continuous (f := pj) (by fun_prop) fun x => Subtype.mem _
  have Gd := fun e he x => ((Gc e he).integral_hasStrictDerivAt 0 x).hasDerivAt
  --> Gd : ∀ (e : ℝ → ℝ), Continuous e → ∀ (x : ℝ), HasDerivAt (fun u => ∫ (x : ℝ) in 0..u, G e x) (G e x) x
  have a0 : ∀ x, avg (fun _ => 0) x = 0 := by simp [avg]
  --> a0 : ∀ (x : ℝ), avg (fun x => 0) x = 0
  obtain ⟨e, ec, ee, eb⟩ := volterra (G := G) (g := fun x => W 0 - W x) (η := η) hX hL (continuous_const.sub h.cw) Gc
    (fun e₁ e₂ h₁ h₂ x hx d hd => by
      --> e₁ e₂ : ℝ → ℝ;  h₁ : Continuous e₁;  h₂ : Continuous e₂;  x : ℝ;  hx : x ∈ Icc 0 X;  d : ℝ
      --> hd : ∀ y ∈ Icc 0 x, |e₁ y - e₂ y| ≤ d  ⊢ |G e₁ x - G e₂ x| ≤ L * d
      simp only [G, pje x hx]
      --> ⊢ |F x (U x + cl (avg e₁ x)) (W x + cl (e₁ x)) - F x (U x + cl (avg e₂ x)) (W x + cl (e₂ x))| ≤ L * d
      refine lip x hx _ _ _ _ d (clb _ _) (clb _ _) (clb _ _) (clb _ _) ?_ ?_ <;> rw [add_sub_add_left_eq_sub] <;>
        refine (abs_projIcc_sub_projIcc hδ').trans ?_
      --> ⊢ |avg e₁ x - avg e₂ x| ≤ d
      exacts [avg_le h₁ h₂ hx.1 hd, hd x ⟨hx.1, le_rfl⟩])
    (fun x hx => by
      --> x : ℝ;  hx : x ∈ Icc 0 X  ⊢ |W 0 - W x + ∫ (y : ℝ) in 0..x, G (fun x => 0) y| ≤ η
      have := mvt_abs (f := fun x => W 0 - W x + ∫ y in (0:ℝ)..x, G (fun _ => 0) y) (C := η) hx.1
        ((continuous_const.sub h.cw).add (continuous_iff_continuousAt.2 fun x =>
          (Gd _ continuous_const x).continuousAt)).continuousOn fun y hy => by
          --> y : ℝ;  hy : y ∈ Ioo 0 x
          --> ⊢ ∃ d, HasDerivAt (fun x => W 0 - W x + ∫ (y : ℝ) in 0..x, G (fun x => 0) y) d y ∧ |d| ≤ η
          have hy' : y ∈ Ioo 0 X := ⟨hy.1, hy.2.trans_le hx.2⟩
          obtain ⟨d, h1, h2⟩ := h.dw y hy'
          --> d : ℝ;  h1 : HasDerivAt W d y;  h2 : |d - F y (U y) (W y)| ≤ η
          refine ⟨_, (h1.const_sub _).add (Gd _ continuous_const y), ?_⟩
          --> ⊢ |-d + G (fun x => 0) y| ≤ η
          simp only [G, pje y (Ioo_subset_Icc_self hy'), a0, cle 0 (by simpa), add_zero]
          --> ⊢ |-d + F y (U y) (W y)| ≤ η
          rwa [neg_add_eq_sub, abs_sub_comm]
      --> this : |(W 0 - W x + ∫ (y : ℝ) in 0..x, G (fun x => 0) y) - (W 0 - W 0 + ∫ (y : ℝ) in 0..0, G (fun x => 0) y)| ≤ η * (x - 0)
      simp only [sub_self, intervalIntegral.integral_same, add_zero, sub_zero] at this
      --> this : |W 0 - W x + ∫ (y : ℝ) in 0..x, G (fun x => 0) y| ≤ η * x
      exact this.trans (mul_le_of_le_one_right hη (hx.2.trans hX1)))
  --> e : ℝ → ℝ;  ec : Continuous e;  ee : ∀ x ∈ Icc 0 X, e x = W 0 - W x + ∫ (y : ℝ) in 0..x, G e y
  --> eb : ∀ (x : ℝ), |e x| ≤ Real.exp (2 * L * X) * (2 * η)
  have e1 : ∀ x, |e x| ≤ 2 ^ 160 * η := fun x => (eb x).trans (by
    --> x : ℝ  ⊢ Real.exp (2 * L * X) * (2 * η) ≤ 2 ^ 160 * η
    have : Real.exp (2 * L * X) ≤ 3 ^ 100 := calc
      _ ≤ Real.exp ((100 : ℕ) * 1) := Real.exp_le_exp.2 (by push_cast; /-> ⊢ 2 * L * X ≤ 100 * 1 -/ linarith)
      _ ≤ _ := by rw [Real.exp_nat_mul]; /-> ⊢ Real.exp 1 ^ 100 ≤ 3 ^ 100 -/ exact pow_le_pow_left₀ (Real.exp_pos _).le Real.exp_one_lt_three.le _
    nlinarith)
  have e2 : ∀ x ∈ Icc 0 X, |avg e x| ≤ 2 ^ 160 * η := fun x hx => by
    --> x : ℝ;  hx : x ∈ Icc 0 X  ⊢ |avg e x| ≤ 2 ^ 160 * η
    simpa only [a0, sub_zero] using avg_le (e₂ := fun _ => 0) ec continuous_const hx.1 fun y _ => by rw [sub_zero]; /-> y : ℝ;  x✝ : y ∈ Icc 0 x  ⊢ |e y| ≤ 2 ^ 160 * η -/ exact e1 y
  refine ⟨fun x => U x + avg e x, fun x => W x + e x, ⟨h.cu.add (avg_cont ec), h.cw.add ec, ?_, fun x hx => ?_, fun x hx => ?_⟩,
    fun x hx => by simp only [add_sub_cancel_left]; /-> x : ℝ;  hx : x ∈ Icc 0 X  ⊢ |avg e x| ≤ 2 ^ 160 * η ∧ |e x| ≤ 2 ^ 160 * η -/ exact ⟨e2 x hx, e1 x⟩⟩
  --> ⊢ W 0 + e 0 = 3 * (U 0 + avg e 0)
  · simp [avg, h.centre]; /-> ⊢ 3 * U 0 + e 0 = 3 * (U 0 + (2 + 1)⁻¹ * e 0) -/ ring
  --> x : ℝ;  hx : x ∈ Ioo 0 X
  --> ⊢ HasDerivAt (fun x => U x + avg e x) ((W x + e x - 3 * (U x + avg e x)) / (2 * x)) x
  · exact ((h.du x hx).add (avg_deriv ec hx.1)).congr_deriv (by ring)
  --> x : ℝ;  hx : x ∈ Ioo 0 X
  --> ⊢ ∃ d, HasDerivAt (fun x => W x + e x) d x ∧ |d - F x (U x + avg e x) (W x + e x)| ≤ 0
  · have hx' := Ioo_subset_Icc_self hx
    --> hx' : x ∈ Icc 0 X
    refine ⟨_, ((Gd e ec x).const_add (W 0)).congr_of_eventuallyEq ?_, ?_⟩
    --> ⊢ (fun x => W x + e x) =ᶠ[𝓝 x] fun x => W 0 + ∫ (x : ℝ) in 0..x, G e x
    · filter_upwards [Icc_mem_nhds hx.1 hx.2] with y hy
      --> y : ℝ;  hy : y ∈ Icc 0 X  ⊢ W y + e y = W 0 + ∫ (x : ℝ) in 0..y, G e x
      rw [ee y hy]; /-> ⊢ W y + (W 0 - W y + ∫ (y : ℝ) in 0..y, G e y) = W 0 + ∫ (x : ℝ) in 0..y, G e x -/ ring
    --> ⊢ |G e x - F x (U x + avg e x) (W x + e x)| ≤ 0
    · simp only [G, pje x hx', cle _ ((e1 x).trans hδ), cle _ ((e2 x hx').trans hδ), sub_self, abs_zero, le_rfl]

end Calculus

/-! ## The barrier

With `c = 2m/r`, `y = 8πr²p` and `Z = 8πr²(ε - p/s)`, every star obeys `y + b(c) Z ≤ a(c)`. -/
section Barrier
open Set Filter Topology Real

/-- `(r/2) d/dr` of `y + b Z - a`, at fixed `ε - p/s`. -/
noncomputable def drift (s c y Z b a' b' : ℝ) : ℝ :=
  y + b * Z - (Z + y / s + y) * (c + y) / (4 * (1 - c)) - (a' - b' * Z) * (Z + y / s - c) / 2

variable {R : ℝ} {m p ε : ℝ → ℝ}

theorem IsStar.basic (h : IsStar R m p ε) (hs : 0 < stiffness) {r} (hr : r ∈ Icc 0 R) :
    0 ≤ p r ∧ 1 ≤ ε r - p r / stiffness := by
  obtain ⟨h1, h2⟩ := h.sound r R hr.1 hr.2 le_rfl
  --> h1 : p R ≤ p r;  h2 : p r - p R ≤ stiffness * (ε r - ε R)
  rw [h.surface.1] at h1 h2
  --> h1 : 0 ≤ p r;  h2 : p r - 0 ≤ stiffness * (ε r - ε R)
  have := (div_le_iff₀' hs).2 (by simpa using h2)
  --> this : p r / stiffness ≤ ε r - ε R
  exact ⟨h1, by linarith [h.surface.2]⟩

theorem IsStar.mean (h : IsStar R m p ε) {r} (hr : r ∈ Ioc 0 R) :
    ∃ z ∈ Ioo 0 r, 2 * m r / r = 8 * π * z ^ 2 * ε z := by
  obtain ⟨z, hz, e⟩ := exists_hasDerivAt_eq_slope m _ hr.1 h.continuous.1.continuousOn
    fun x hx => h.mass x ⟨hx.1, hx.2.trans_le hr.2⟩
  --> z : ℝ;  hz : z ∈ Ioo 0 r;  e : 4 * π * z ^ 2 * ε z = (m r - m 0) / (r - 0)
  rw [h.centre, sub_zero, sub_zero] at e
  --> e : 4 * π * z ^ 2 * ε z = m r / r
  exact ⟨z, hz, by linear_combination -2 * e⟩

theorem IsStar.c_pos (h : IsStar R m p ε) (hs : 0 < stiffness) {r} (hr : r ∈ Ioc 0 R) : 0 < 2 * m r / r := by
  obtain ⟨z, hz, e⟩ := h.mean hr
  --> z : ℝ;  hz : z ∈ Ioo 0 r;  e : 2 * m r / r = 8 * π * z ^ 2 * ε z
  obtain ⟨h1, h2⟩ := h.basic hs ⟨hz.1.le, hz.2.le.trans hr.2⟩
  --> h1 : 0 ≤ p z;  h2 : 1 ≤ ε z - p z / stiffness
  have : 0 < ε z := by linarith [div_nonneg h1 hs.le]
  have := hz.1
  --> this : 0 < z
  rw [e]; /-> ⊢ 0 < 8 * π * z ^ 2 * ε z -/ positivity

theorem IsStar.c_lt (h : IsStar R m p ε) {r} (hr : r ∈ Icc 0 R) : 2 * m r / r < 1 := by
  rcases hr.1.eq_or_lt with rfl | h0
  --> hr : 0 ∈ Icc 0 R  ⊢ 2 * m 0 / 0 < 1
  · simp
  --> h0 : 0 < r
  · exact (div_lt_one h0).2 (h.noHorizon r ⟨h0, hr.2⟩)

theorem IsStar.c_cont (h : IsStar R m p ε) : ContinuousOn (fun r => 2 * m r / r) (Icc 0 R) := by
  obtain ⟨cm, -, ce⟩ := h.continuous
  --> cm : Continuous m;  ce : Continuous ε
  intro r hr
  --> r : ℝ;  hr : r ∈ Icc 0 R  ⊢ ContinuousWithinAt (fun r => 2 * m r / r) (Icc 0 R) r
  rcases hr.1.eq_or_lt with rfl | h0
  --> hr : 0 ∈ Icc 0 R  ⊢ ContinuousWithinAt (fun r => 2 * m r / r) (Icc 0 R) 0
  · rw [Metric.continuousWithinAt_iff]
    --> ⊢ ∀ ε > 0, ∃ δ > 0, ∀ ⦃x : ℝ⦄, x ∈ Icc 0 R → dist x 0 < δ → dist (2 * m x / x) (2 * m 0 / 0) < ε
    intro e he
    --> e : ℝ;  he : e > 0
    --> ⊢ ∃ δ > 0, ∀ ⦃x : ℝ⦄, x ∈ Icc 0 R → dist x 0 < δ → dist (2 * m x / x) (2 * m 0 / 0) < e
    obtain ⟨d, hd, H⟩ := Metric.continuous_iff.1 (by fun_prop : Continuous fun z => 8 * π * z ^ 2 * ε z) 0 e he
    --> d : ℝ;  hd : d > 0
    --> H : ∀ (a : ℝ), dist a 0 < d → dist (8 * π * a ^ 2 * ε a) (8 * π * 0 ^ 2 * ε 0) < e
    refine ⟨d, hd, fun x hx hxd => ?_⟩
    --> x : ℝ;  hx : x ∈ Icc 0 R;  hxd : dist x 0 < d
    rcases hx.1.eq_or_lt with rfl | h0
    --> hx : 0 ∈ Icc 0 R;  hxd : dist 0 0 < d  ⊢ dist (2 * m 0 / 0) (2 * m 0 / 0) < e
    · simpa
    --> h0 : 0 < x
    obtain ⟨z, hz, e⟩ := h.mean ⟨h0, hx.2⟩
    --> he : e✝ > 0;  H : ∀ (a : ℝ), dist a 0 < d → dist (8 * π * a ^ 2 * ε a) (8 * π * 0 ^ 2 * ε 0) < e✝
    --> z : ℝ;  hz : z ∈ Ioo 0 x;  e : 2 * m x / x = 8 * π * z ^ 2 * ε z
    --> ⊢ dist (2 * m x / x) (2 * m 0 / 0) < e✝
    rw [Real.dist_eq, sub_zero, abs_of_pos h0] at hxd
    --> hxd : x < d
    have := H z (by rw [Real.dist_eq, sub_zero, abs_of_pos hz.1]; /-> ⊢ z < d -/ exact hz.2.trans hxd)
    --> this : dist (8 * π * z ^ 2 * ε z) (8 * π * 0 ^ 2 * ε 0) < e✝
    rw [e]; /-> ⊢ dist (8 * π * z ^ 2 * ε z) (2 * m 0 / 0) < e✝ -/ simpa using this
  --> h0 : 0 < r
  · exact ((continuous_const.mul cm).continuousAt.div continuousAt_id h0.ne').continuousWithinAt

theorem IsStar.left (h : IsStar R m p ε) (hs : 0 < stiffness) {r a' b' K : ℝ} {a b : ℝ → ℝ} (hr : r ∈ Ioo 0 R)
    (ha : HasDerivAt a a' (2 * m r / r)) (hb : HasDerivAt b b' (2 * m r / r))
    (H : 2 * drift stiffness (2 * m r / r) (8 * π * r ^ 2 * p r) (8 * π * r ^ 2 * (ε r - p r / stiffness)) (b (2 * m r / r)) a' b' <
      K * r * (8 * π * r ^ 2 * p r + b (2 * m r / r) * (8 * π * r ^ 2 * (ε r - p r / stiffness)) - a (2 * m r / r))) :
    ∀ᶠ z in 𝓝[<] r,
      (8 * π * r ^ 2 * p r + b (2 * m r / r) * (8 * π * r ^ 2 * (ε r - p r / stiffness)) - a (2 * m r / r)) * rexp (-K * r) <
      (8 * π * z ^ 2 * p z + b (2 * m z / z) * (8 * π * z ^ 2 * (ε r - p r / stiffness)) - a (2 * m z / z)) * rexp (-K * z) := by
  have r0 := hr.1
  --> r0 : 0 < r
  have dc := ((h.mass r hr).const_mul 2).fun_div (hasDerivAt_id' r) r0.ne'
  --> dc : HasDerivAt (fun y => 2 * m y / y) ((2 * (4 * π * r ^ 2 * ε r) * r - 2 * m r * 1) / r ^ 2) r
  have dx := ((hasDerivAt_id' r).fun_pow 2).const_mul (8 * π)
  --> dx : HasDerivAt (fun y => 8 * π * y ^ 2) (8 * π * (↑2 * r ^ (2 - 1) * 1)) r
  have d := (((dx.fun_mul (h.balance r hr)).fun_add ((hb.comp (h := fun y => 2 * m y / y) r dc).fun_mul (dx.mul_const (ε r - p r / stiffness)))).fun_sub
    (ha.comp (h := fun y => 2 * m y / y) r dc)).fun_mul ((hasDerivAt_id' r).const_mul (-K)).exp
  have hh : 0 < r - 2 * m r := sub_pos.2 (h.noHorizon r ⟨r0, hr.2.le⟩)
  have neg := mul_neg_of_neg_of_pos (div_neg_of_neg_of_pos (sub_neg.2 H) r0) (exp_pos (-K * r))
  --> neg : (2 * drift stiffness (2 * m r / r) (8 * π * r ^ 2 * p r) (8 * π * r ^ 2 * (ε r - p r / stiffness)) (b (2 * m r / r)) a' b' - K * r * (8 * π * r ^ 2 * p r + b (2 * m r / r) * (8 * π * r ^ 2 * (ε r - p r / stiffness)) - a (2 * m r / r))) / r * rexp (-K * r) < 0
  have key : ∀ {f : ℝ → ℝ} {u v : ℝ}, HasDerivAt f u r → v < 0 → u = v → ∀ᶠ z in 𝓝[<] r, f r < f z := by
    rintro f u _ d neg rfl
    --> f : ℝ → ℝ;  u : ℝ;  d : HasDerivAt f u r;  neg : u < 0
    filter_upwards [(hasDerivAt_iff_tendsto_slope_left_right.1 d).1.eventually (gt_mem_nhds neg), self_mem_nhdsWithin]
      with z h1 (h2 : z < r)
    --> z : ℝ;  h1 : slope f r z < 0;  h2 : z < r
    rw [slope_def_field, div_lt_iff_of_neg (sub_neg.2 h2)] at h1
    --> h1 : 0 * (z - r) < f z - f r
    linarith
  refine key d neg ?_
  simp only [Function.comp, drift]
  generalize a (2 * m r / r) = A; generalize b (2 * m r / r) = B; generalize rexp (-K * r) = E
  --> A B E : ℝ  ⊢ (long)
  rw [show 1 - 2 * m r / r = (r - 2 * m r) / r by field_simp]
  generalize r - 2 * m r = w at hh
  --> w : ℝ;  hh : 0 < w  ⊢ (long)
  norm_num
  field_simp
  ring

theorem linear_above {k : ℝ → ℝ} (hR : 0 < R) (hk : ContinuousOn k (Icc 0 R)) (h0 : k 0 < 0) :
    ∃ K, ∀ r ∈ Ioo 0 R, 2 * k r < K * r := by
  obtain ⟨B, hB⟩ := isCompact_Icc.exists_bound_of_continuousOn hk
  --> B : ℝ;  hB : ∀ x ∈ Icc 0 R, ‖k x‖ ≤ B
  obtain ⟨d, hd, H⟩ := Metric.continuousWithinAt_iff.1 (hk 0 ⟨le_rfl, hR.le⟩) _ (neg_pos.2 h0)
  --> d : ℝ;  hd : d > 0;  H : ∀ ⦃x : ℝ⦄, x ∈ Icc 0 R → dist x 0 < d → dist (k x) (k 0) < -k 0
  refine ⟨(2 * |B| + 1) / d, fun r hr => ?_⟩
  --> r : ℝ;  hr : r ∈ Ioo 0 R  ⊢ 2 * k r < (2 * |B| + 1) / d * r
  have r0 := hr.1
  --> r0 : 0 < r
  rcases lt_or_ge r d with h | h
  --> h : r < d
  · have := (abs_lt.1 (H (Ioo_subset_Icc_self hr) (by rwa [Real.dist_eq, sub_zero, abs_of_pos r0]))).2
    --> this : k r - k 0 < -k 0
    have : 0 < (2 * |B| + 1) / d * r := by positivity
    linarith
  --> h : d ≤ r
  · have h1 := (le_abs_self _).trans ((hB r (Ioo_subset_Icc_self hr)).trans (le_abs_self B))
    --> h1 : k r ≤ |B|
    have : (2 * |B| + 1) / d * d ≤ (2 * |B| + 1) / d * r := by gcongr
    rw [div_mul_cancel₀ _ hd.ne'] at this
    --> this : 2 * |B| + 1 ≤ (2 * |B| + 1) / d * r
    linarith

theorem IsStar.barrier (h : IsStar R m p ε) (hs : 0 < stiffness) {a b V B : ℝ → ℝ} {C H : ℝ} (hC : 0 < C)
    (ca : Continuous a) (cb : Continuous b) (cV : Continuous V) (cB : Continuous B)
    (a0 : a 0 = 0) (V0 : 2 * stiffness < V 0) (aC : a C ≤ C ^ 2 / (4 * (1 - C)))
    (hd : ∀ c ∈ Ioc 0 C, ∃ a' b', HasDerivAt a a' c ∧ HasDerivAt b b' c ∧
      ∀ Z, V c - B c * |Z| ≤ a' - b' * Z ∧ drift stiffness c (a c - b c * Z) Z (b c) a' b' ≤ 0)
    (hH : ∀ c ∈ Ioc 0 C, 0 < b c ∧ c ^ 2 * a c / b c ≤ H) : 32 * π * m R ^ 2 ≤ H := by
  obtain ⟨cm, cp, ce⟩ := h.continuous
  --> cm : Continuous m;  cp : Continuous p;  ce : Continuous ε
  have R0 := h.radius
  --> R0 : 0 < R
  let s := stiffness
  have s0 : 0 < s := hs
  let c := fun r => 2 * m r / r
  let y := fun r => 8 * π * r ^ 2 * p r
  let Z := fun r => 8 * π * r ^ 2 * (ε r - p r / s)
  have cc : ContinuousOn c (Icc 0 R) := h.c_cont
  have cy : Continuous y := by fun_prop
  have cZ : Continuous Z := by fun_prop
  let aa := fun c => a (min c C) * (C / max c C) ^ 2
  have caa : Continuous aa := (by fun_prop : Continuous fun c => a (min c C)).mul
    ((continuous_const.div (by fun_prop) fun c => (lt_max_of_lt_right hC).ne').pow 2)
  let F := fun r => y r + b (min (c r) C) * Z r - aa (c r)
  have Fi : ∀ r, c r ≤ C → F r = y r + b (c r) * Z r - a (c r) := fun r hr => by
    --> r : ℝ;  hr : c r ≤ C  ⊢ F r = y r + b (c r) * Z r - a (c r)
    simp only [F, aa, min_eq_left hr, max_eq_right hr, div_self hC.ne', one_pow, mul_one]
  have Fo : ∀ r, C ≤ c r → F r = y r + b C * Z r - a C * (C / c r) ^ 2 := fun r hr => by
    --> r : ℝ;  hr : C ≤ c r  ⊢ F r = y r + b C * Z r - a C * (C / c r) ^ 2
    simp only [F, aa, min_eq_right hr, max_eq_left hr]
  have cF : ContinuousOn F (Icc 0 R) := (cy.continuousOn.add
    (((by fun_prop : Continuous fun c => b (min c C)).comp_continuousOn cc).mul cZ.continuousOn)).sub (caa.comp_continuousOn cc)
  let k := fun r => 1 - (V (c r) - B (c r) * |Z r|) / (2 * s) -
    ((1 / s + 1) * (c r + y r) + Z r + (1 / s + 1) * (a (c r) - b (c r) * Z r)) / (4 * (1 - c r))
  obtain ⟨K, hK⟩ := linear_above (k := fun r => max (k r) (2 * c r / C - 1)) R0 (by
    --> ⊢ ContinuousOn (fun r => max (k r) (2 * c r / C - 1)) (Icc 0 R)
    have h1 : ∀ r ∈ Icc 0 R, 4 * (1 - c r) ≠ 0 := fun r hr => by have : c r < 1 := h.c_lt hr; /-> r : ℝ;  hr : r ∈ Icc 0 R  ⊢ 4 * (1 - c r) ≠ 0 -/ linarith
    simp only [k]
    --> ⊢ ContinuousOn (fun r => max (1 - (V (c r) - B (c r) * |Z r|) / (2 * s) - ((1 / s + 1) * (c r + y r) + Z r + (1 / s + 1) * (a (c r) - b (c r) * Z r)) / (4 * (1 - c r))) (2 * c r / C - 1)) (Icc 0 R)
    clear_value c y Z
    refine ContinuousOn.sup (ContinuousOn.sub ?_ (ContinuousOn.div ?_ ?_ h1)) ?_ <;> fun_prop) (by
    --> ⊢ max (k 0) (2 * c 0 / C - 1) < 0
    simpa [k, c, y, Z, a0] using (one_lt_div (by positivity)).2 V0)
  --> K : ℝ;  hK : ∀ r ∈ Ioo 0 R, 2 * max (k r) (2 * c r / C - 1) < K * r
  have step : ∀ r ∈ Ioo 0 R, 0 < F r → ∃ z ∈ Ioo 0 r, F r * rexp (-K * r) < F z * rexp (-K * z) := by
    intro r hr hF
    --> r : ℝ;  hr : r ∈ Ioo 0 R;  hF : 0 < F r
    have hr' := Ioo_subset_Icc_self hr
    --> hr' : r ∈ Icc 0 R
    have c0 : 0 < c r := h.c_pos hs ⟨hr.1, hr.2.le⟩
    have c1 : 0 < 1 - c r := sub_pos.2 (h.c_lt hr')
    have ct : Tendsto c (𝓝[<] r) (𝓝 (c r)) := (cc.continuousAt (Icc_mem_nhds hr.1 hr.2)).continuousWithinAt
    have hk := hK r hr
    --> hk : 2 * max (k r) (2 * c r / C - 1) < K * r
    have mono : ∀ z ∈ Ioo 0 r, 8 * π * z ^ 2 * (ε r - p r / stiffness) ≤ Z z := fun z hz => by
      --> z : ℝ;  hz : z ∈ Ioo 0 r  ⊢ 8 * π * z ^ 2 * (ε r - p r / stiffness) ≤ Z z
      have := (div_le_iff₀' hs).2 (h.sound z r hz.1.le hz.2.le hr.2.le).2
      --> this : (p z - p r) / stiffness ≤ ε z - ε r
      rw [sub_div] at this
      --> this : p z / stiffness - p r / stiffness ≤ ε z - ε r
      exact mul_le_mul_of_nonneg_left (by simp only [s]; linarith) (by positivity)
    have inner : ∀ᶠ z in 𝓝[<] r, c z ≤ C → F r * rexp (-K * r) < F z * rexp (-K * z) := by
      rcases lt_or_ge C (c r) with hc | hc
      --> hc : C < c r
      · filter_upwards [ct.eventually (lt_mem_nhds hc)] with z h1 h2 using absurd h2 (not_le.2 h1)
      --> hc : c r ≤ C
      obtain ⟨a', b', da, db, hZ⟩ := hd _ ⟨c0, hc⟩
      --> a' b' : ℝ;  da : HasDerivAt a a' (c r);  db : HasDerivAt b b' (c r)
      --> hZ : ∀ (Z : ℝ), V (c r) - B (c r) * |Z| ≤ a' - b' * Z ∧ drift stiffness (c r) (a (c r) - b (c r) * Z) Z (b (c r)) a' b' ≤ 0
      obtain ⟨z1, z2⟩ := hZ (Z r)
      --> z1 : V (c r) - B (c r) * |Z r| ≤ a' - b' * Z r
      --> z2 : drift stiffness (c r) (a (c r) - b (c r) * Z r) (Z r) (b (c r)) a' b' ≤ 0
      have e : drift s (c r) (y r) (Z r) (b (c r)) a' b' = drift s (c r) (a (c r) - b (c r) * Z r) (Z r) (b (c r)) a' b' +
          F r * k r - F r * ((a' - b' * Z r - (V (c r) - B (c r) * |Z r|)) / (2 * s)) := by
        rw [Fi r hc]; simp only [drift, k]; ring
      have : 2 * drift s (c r) (y r) (Z r) (b (c r)) a' b' < K * r * F r := by
        have := mul_nonneg hF.le (div_nonneg (sub_nonneg.2 z1) (by positivity : 0 ≤ 2 * s))
        --> this : 0 ≤ F r * ((a' - b' * Z r - (V (c r) - B (c r) * |Z r|)) / (2 * s))
        have := mul_lt_mul_of_pos_left (show 2 * k r < K * r by linarith [le_max_left (k r) (2 * c r / C - 1)]) hF
        --> this : F r * (2 * k r) < F r * (K * r)
        change drift s _ _ _ _ _ _ ≤ 0 at z2
        --> z2 : drift s (c r) (a (c r) - b (c r) * Z r) (Z r) (b (c r)) a' b' ≤ 0
        linarith
      rw [Fi r hc] at this
      --> this : 2 * drift s (c r) (y r) (Z r) (b (c r)) a' b' < K * r * (y r + b (c r) * Z r - a (c r))
      filter_upwards [h.left hs hr da db this, Ioo_mem_nhdsLT hr.1] with z h1 hz h2
      --> z : ℝ
      --> h1 : (8 * π * r ^ 2 * p r + b (2 * m r / r) * (8 * π * r ^ 2 * (ε r - p r / stiffness)) - a (2 * m r / r)) * rexp (-K * r) < (8 * π * z ^ 2 * p z + b (2 * m z / z) * (8 * π * z ^ 2 * (ε r - p r / stiffness)) - a (2 * m z / z)) * rexp (-K * z)
      --> hz : z ∈ Ioo 0 r;  h2 : c z ≤ C
      rw [Fi r hc, Fi z h2]
      --> ⊢ (y r + b (c r) * Z r - a (c r)) * rexp (-K * r) < (y z + b (c z) * Z z - a (c z)) * rexp (-K * z)
      refine h1.trans_le (mul_le_mul_of_nonneg_right (sub_le_sub_right (add_le_add le_rfl ?_) _) (exp_pos _).le)
      --> ⊢ b (2 * m z / z) * (8 * π * z ^ 2 * (ε r - p r / stiffness)) ≤ b (c z) * Z z
      exact mul_le_mul_of_nonneg_left (mono z hz) (hH _ ⟨h.c_pos hs ⟨hz.1, (hz.2.trans hr.2).le⟩, h2⟩).1.le
    have outer : ∀ᶠ z in 𝓝[<] r, C ≤ c z → F r * rexp (-K * r) < F z * rexp (-K * z) := by
      rcases lt_or_ge (c r) C with hc | hc
      --> hc : c r < C
      · filter_upwards [ct.eventually (gt_mem_nhds hc)] with z h1 h2 using absurd h2 (not_le.2 h1)
      --> hc : C ≤ c r
      have da : HasDerivAt (fun c => a C * (C / c) ^ 2) (-2 * a C * C ^ 2 / c r ^ 3) (c r) :=
        ((((hasDerivAt_const _ C).fun_div (hasDerivAt_id' (c r)) c0.ne').fun_pow 2).const_mul (a C)).congr_deriv (by
          --> ⊢ a C * (↑2 * (C / c r) ^ (2 - 1) * ((0 * c r - C * 1) / c r ^ 2)) = -2 * a C * C ^ 2 / c r ^ 3
          norm_num; /-> ⊢ a C * (2 * (C / c r) * (-C / c r ^ 2)) = -(2 * a C * C ^ 2) / c r ^ 3 -/ field_simp)
      have : 2 * drift s (c r) (y r) (Z r) (b C) (-2 * a C * C ^ 2 / c r ^ 3) 0 < K * r * F r := by
        obtain ⟨p0, e1⟩ := h.basic hs hr'
        --> p0 : 0 ≤ p r;  e1 : 1 ≤ ε r - p r / stiffness
        have y0 : 0 ≤ y r := by positivity
        have Z0 : 0 ≤ Z r := mul_nonneg (by positivity) (zero_le_one.trans e1)
        have h1 : a C * C ^ 2 / c r ^ 3 ≤ c r / (4 * (1 - c r)) := calc
          _ ≤ C ^ 2 / (4 * (1 - C)) * C ^ 2 / c r ^ 3 := by gcongr
          _ ≤ c r ^ 2 / (4 * (1 - c r)) * c r ^ 2 / c r ^ 3 := by gcongr
          _ = _ := by field_simp
        have e : drift s (c r) (y r) (Z r) (b C) (-2 * a C * C ^ 2 / c r ^ 3) 0 = F r -
            ((Z r + y r / s) * (c r / (4 * (1 - c r)) - a C * C ^ 2 / c r ^ 3) + y r * (Z r + y r / s + c r + y r) / (4 * (1 - c r))) := by
          rw [Fo r hc, drift]; field_simp; /-> ⊢ c r ^ 3 * ((y r + b C * Z r) * s * 4 * (1 - c r) - (Z r * s + y r + y r * s) * (c r + y r)) * 2 - 4 * (1 - c r) * (-(2 * a C * C ^ 2) - Z r * c r ^ 3 * 0) * (Z r * s + y r - s * c r) = 2 * (s * c r * 4 * (1 - c r) * ((y r + b C * Z r) * c r ^ 2 - a C * C ^ 2) - ((Z r * s + y r) * (c r ^ 4 - 4 * (1 - c r) * a C * C ^ 2) + y r * c r ^ 3 * (Z r * s + y r + s * c r + y r * s))) -/ ring
        have h2 := sub_nonneg.2 h1
        --> h2 : 0 ≤ c r / (4 * (1 - c r)) - a C * C ^ 2 / c r ^ 3
        have h3 : drift s (c r) (y r) (Z r) (b C) (-2 * a C * C ^ 2 / c r ^ 3) 0 ≤ F r := e.trans_le (sub_le_self _ (by positivity))
        have h4 : 2 ≤ 2 * c r / C := (le_div_iff₀ hC).2 (by linarith)
        have := mul_lt_mul_of_pos_left (show 2 < K * r by linarith [le_max_right (k r) (2 * c r / C - 1)]) hF
        --> this : F r * 2 < F r * (K * r)
        linarith
      rw [Fo r hc] at this
      --> this : … < K * r * (y r + b C * Z r - a C * (C / c r) ^ 2)
      filter_upwards [h.left hs hr da (hasDerivAt_const _ (b C)) this, Ioo_mem_nhdsLT hr.1] with z h1 hz h2
      --> z : ℝ
      --> h1 : (8 * π * r ^ 2 * p r + b C * (8 * π * r ^ 2 * (ε r - p r / stiffness)) - a C * (C / (2 * m r / r)) ^ 2) * rexp (-K * r) < (8 * π * z ^ 2 * p z + b C * (8 * π * z ^ 2 * (ε r - p r / stiffness)) - a C * (C / (2 * m z / z)) ^ 2) * rexp (-K * z)
      --> hz : z ∈ Ioo 0 r;  h2 : C ≤ c z
      rw [Fo r hc, Fo z h2]
      --> ⊢ (y r + b C * Z r - a C * (C / c r) ^ 2) * rexp (-K * r) < (y z + b C * Z z - a C * (C / c z) ^ 2) * rexp (-K * z)
      refine h1.trans_le (mul_le_mul_of_nonneg_right (sub_le_sub_right (add_le_add le_rfl ?_) _) (exp_pos _).le)
      --> ⊢ b C * (8 * π * z ^ 2 * (ε r - p r / stiffness)) ≤ b C * Z z
      exact mul_le_mul_of_nonneg_left (mono z hz) (hH _ ⟨hC, le_rfl⟩).1.le
    obtain ⟨z, ⟨h1, h2⟩, hz⟩ := ((inner.and outer).and (Ioo_mem_nhdsLT hr.1)).exists
    --> z : ℝ;  hz : 0 < z ∧ z < r;  h1 : c z ≤ C → F r * rexp (-K * r) < F z * rexp (-K * z)
    --> h2 : C ≤ c z → F r * rexp (-K * r) < F z * rexp (-K * z)
    exact ⟨z, hz, (le_total _ _).elim h1 h2⟩
  have inside : ∀ r ∈ Ioo 0 R, F r ≤ 0 := by
    intro r hr
    --> r : ℝ;  hr : r ∈ Ioo 0 R
    by_contra! hF
    --> hF : 0 < F r  ⊢ False
    obtain ⟨q, hq, hm⟩ := isCompact_Icc.exists_isMaxOn (nonempty_Icc.2 hr.1.le) (f := fun r => F r * rexp (-K * r))
      ((cF.mono (Icc_subset_Icc_right hr.2.le)).mul (by fun_prop))
    --> q : ℝ;  hq : q ∈ Icc 0 r;  hm : IsMaxOn (fun r => F r * rexp (-K * r)) (Icc 0 r) q
    have h1 : 0 < F q := pos_of_mul_pos_left ((mul_pos hF (exp_pos _)).trans_le (hm ⟨hr.1.le, le_rfl⟩)) (exp_pos _).le
    have q0 : 0 < q := hq.1.lt_of_ne (by rintro rfl; /-> hq : 0 ∈ Icc 0 r;  hm : IsMaxOn (fun r => F r * rexp (-K * r)) (Icc 0 r) 0;  h1 : 0 < F 0 -/ simp [F, y, Z, c, aa, hC.le, a0] at h1)
    obtain ⟨z, hz, h2⟩ := step q ⟨q0, hq.2.trans_lt hr.2⟩ h1
    --> z : ℝ;  hz : z ∈ Ioo 0 q;  h2 : F q * rexp (-K * q) < F z * rexp (-K * z)
    exact not_le.2 h2 (hm ⟨hz.1.le, hz.2.le.trans hq.2⟩)
  have FR : F R ≤ 0 := le_on_closure (g := fun _ => 0) inside (by rwa [closure_Ioo R0.ne]) continuousOn_const
    (by rw [closure_Ioo R0.ne]; /-> ⊢ R ∈ Icc 0 R -/ exact ⟨R0.le, le_rfl⟩)
  have c0 : 0 < c R := h.c_pos hs ⟨R0, le_rfl⟩
  have y0 : y R = 0 := by simp [y, h.surface.1]
  have e : 32 * π * m R ^ 2 ≤ c R ^ 2 * Z R := calc
    _ ≤ 32 * π * m R ^ 2 * ε R := le_mul_of_one_le_right (by positivity) h.surface.2
    _ = _ := by simp only [c, Z, h.surface.1]; field_simp; /-> ⊢ 32 * m R ^ 2 * ε R * s = m R ^ 2 * 2 ^ 2 * 8 * (ε R * s - 0) -/ ring
  refine e.trans ?_
  --> ⊢ c R ^ 2 * Z R ≤ H
  rcases le_total (c R) C with hc | hc
  --> hc : c R ≤ C
  · obtain ⟨h1, h2⟩ := hH _ ⟨c0, hc⟩
    --> h1 : 0 < b (c R);  h2 : c R ^ 2 * a (c R) / b (c R) ≤ H
    rw [Fi R hc, y0] at FR
    --> FR : 0 + b (c R) * Z R - a (c R) ≤ 0
    refine le_trans ((le_div_iff₀ h1).2 ?_) h2
    --> ⊢ c R ^ 2 * Z R * b (c R) ≤ c R ^ 2 * a (c R)
    nlinarith [mul_le_mul_of_nonneg_left FR (sq_nonneg (c R))]
  --> hc : C ≤ c R
  · obtain ⟨h1, h2⟩ := hH _ ⟨hC, le_rfl⟩
    --> h1 : 0 < b C;  h2 : C ^ 2 * a C / b C ≤ H
    rw [Fo R hc, y0] at FR
    --> FR : 0 + b C * Z R - a C * (C / c R) ^ 2 ≤ 0
    refine le_trans ((le_div_iff₀ h1).2 ?_) h2
    --> ⊢ c R ^ 2 * Z R * b C ≤ C ^ 2 * a C
    have : c R ^ 2 * (a C * (C / c R) ^ 2) = C ^ 2 * a C := by field_simp
    nlinarith [mul_le_mul_of_nonneg_left FR (sq_nonneg (c R))]

end Barrier

/-! ## The stiffest star and its zero mode give the barrier

Here `x = 8πr²/(1+s)`, `w = ε + p`, `3u` is the mean of `w`, and `(φ, ψ)` is a variation of `(u, w)`. -/
noncomputable section Track
open Set Filter Topology Real

structure Pt where
  (s x u w φ ψ : ℝ)

namespace Pt
variable (P : Pt)
def m := P.u + P.s / 3
def A := 1 - P.x * P.m
def T := 1 / (4 * P.A)
def p := P.s * (P.w - 1)
def g := P.m + P.p
def E := P.w + P.s - P.m
def F := (0 - (1 + P.s) / P.s) * P.T * (P.w * P.g)
def L := (0 - (1 + P.s) / P.s) * P.T * (P.ψ * P.g + P.w * (P.φ + P.s * P.ψ) + 4 * (P.x * P.T * (P.w * P.g)) * P.φ)
def b := (P.s * P.ψ * P.E / (2 * P.φ) - P.p) / (1 + P.s) + P.x * P.T * (P.w * P.g)
def a := P.p + (1 + P.s) * P.b
def β := 1 - P.b / P.s
def J := P.a - P.x * P.T * (P.g * P.g)
def N := P.b * P.T * (2 * P.g + P.E)
def J' := P.J * (1 + (1 + P.s) * P.β / P.E - 2 * (P.x * P.T) * P.g) - P.x * P.T * P.E * (2 * P.g + (1 + P.s) * P.b)
def k := (P.w + P.s) / P.m - P.p * P.β / (P.b * P.E)
def Ω := P.T * ((P.b * P.E + P.β * P.g) * (P.b * P.E + P.β * P.g))
def H := P.x * P.m * (P.x * P.m) * (P.x * P.a) / P.b
def b' := P.β * P.J / (P.E * P.x) - P.N
def U := P.a - (1 + P.s) * (P.x * P.T * (P.w * P.g))

/-- Open conditions that low-precision interval arithmetic verifies all along the star. -/
def Good : Prop :=
  0 < P.A ∧ 0 < P.m ∧ 0 < P.φ ∧ 0 < P.E ∧ 0 < P.b ∧ 0 < P.a ∧ 0 < P.k ∧ 0 < P.N ∧ P.N < 8 * P.s ∧ 100 * P.F + 1 < 0 ∧
  P.u * P.u + P.w * P.w + P.φ * P.φ + P.ψ * P.ψ + P.L * P.L < 100000000 ∧
  (P.β * (P.β * P.a) < P.x * P.Ω ∨ 8 * (P.β * P.a) < P.Ω) ∧
  (0 < P.J ∨ 0 < P.β ∧ P.β < 8 * P.x ∧ P.x * P.m * P.m * P.k / P.b + 2000 * P.J' < 0)

theorem w_eq : P.w = P.E + P.m - P.s := by unfold E; /-> ⊢ P.w = P.w + P.s - P.m + P.m - P.s -/ ring
theorem u_eq : P.u = P.m - P.s / 3 := by unfold m; /-> ⊢ P.u = P.u + P.s / 3 - P.s / 3 -/ ring
end Pt

structure Track (s X : ℝ) (P : ℝ → Pt) : Prop where
  s0 : 0 < s
  hs : ∀ x, (P x).s = s
  hx : ∀ x, (P x).x = x
  star : Solves (fun x _ _ => (P x).F) X 0 (fun x => (P x).u) fun x => (P x).w
  mode : Solves (fun x _ _ => (P x).L) X 0 (fun x => (P x).φ) fun x => (P x).ψ
  good : ∀ x ∈ Icc 0 X, (P x).Good

theorem hasDerivAt_negSq (x : ℝ) : HasDerivAt (fun y : ℝ => min y 0 ^ 2) (2 * min x 0) x := by
  rw [hasDerivAt_iff_isLittleO_nhds_zero]
  --> ⊢ (fun h => min (x + h) 0 ^ 2 - min x 0 ^ 2 - h • (2 * min x 0)) =o[𝓝 0] fun h => h
  refine Asymptotics.IsBigO.trans_isLittleO (g := fun h : ℝ => h ^ 2) (.of_bound' (.of_forall fun h => ?_))
    (Asymptotics.isLittleO_pow_id one_lt_two)
  --> h : ℝ  ⊢ ‖min (x + h) 0 ^ 2 - min x 0 ^ 2 - h • (2 * min x 0)‖ ≤ ‖h ^ 2‖
  simp only [Real.norm_eq_abs, abs_of_nonneg (sq_nonneg h), smul_eq_mul, abs_le]
  --> ⊢ -h ^ 2 ≤ min (x + h) 0 ^ 2 - min x 0 ^ 2 - h * (2 * min x 0) ∧ min (x + h) 0 ^ 2 - min x 0 ^ 2 - h * (2 * min x 0) ≤ h ^ 2
  rcases le_total x 0 with h1 | h1 <;> rcases le_total (x + h) 0 with h2 | h2 <;>
    simp only [min_eq_left, min_eq_right, h1, h2] <;> constructor <;> nlinarith [sq_nonneg h, sq_nonneg (x + h)]

namespace Track
variable {s X : ℝ} {P : ℝ → Pt} (h : Track s X P)
include h

theorem cont : ContinuousOn (fun x => x * (P x).m) (Icc 0 X) ∧ ContinuousOn (fun x => (P x).b) (Icc 0 X) ∧
    ContinuousOn (fun x => (P x).a) (Icc 0 X) ∧ ContinuousOn (fun x => (P x).J) (Icc 0 X) ∧
    ContinuousOn (fun x => (P x).E) (Icc 0 X) ∧ ContinuousOn (fun x => (P x).U) (Icc 0 X) := by
  have cu := h.star.cu.continuousOn (s := Icc 0 X)
  --> cu : ContinuousOn (fun x => (P x).u) (Icc 0 X)
  have cw := h.star.cw.continuousOn (s := Icc 0 X)
  --> cw : ContinuousOn (fun x => (P x).w) (Icc 0 X)
  have cφ := h.mode.cu.continuousOn (s := Icc 0 X)
  --> cφ : ContinuousOn (fun x => (P x).φ) (Icc 0 X)
  have cψ := h.mode.cw.continuousOn (s := Icc 0 X)
  --> cψ : ContinuousOn (fun x => (P x).ψ) (Icc 0 X)
  have cm : ContinuousOn (fun x => (P x).m) (Icc 0 X) := by simp only [Pt.m, h.hs]; /-> ⊢ ContinuousOn (fun x => (P x).u + s / 3) (Icc 0 X) -/ fun_prop
  have cT : ContinuousOn (fun x => (P x).T) (Icc 0 X) :=
    continuousOn_const.div (by simp only [Pt.A, h.hx]; fun_prop) fun x hx => by have := (h.good x hx).1; /-> x : ℝ;  hx : x ∈ Icc 0 X;  this : 0 < (P x).A  ⊢ 4 * (P x).A ≠ 0 -/ positivity
  have cE : ContinuousOn (fun x => (P x).E) (Icc 0 X) := by simp only [Pt.E, h.hs]; /-> ⊢ ContinuousOn (fun x => (P x).w + s - (P x).m) (Icc 0 X) -/ fun_prop
  have cb : ContinuousOn (fun x => (P x).b) (Icc 0 X) := by
    have : ∀ x ∈ Icc 0 X, 2 * (P x).φ ≠ 0 := fun x hx => by have := (h.good x hx).2.2.1; /-> x : ℝ;  hx : x ∈ Icc 0 X;  this : 0 < (P x).φ  ⊢ 2 * (P x).φ ≠ 0 -/ positivity
    simp only [Pt.b, Pt.g, Pt.p, h.hs, h.hx]
    --> ⊢ ContinuousOn (fun x => (s * (P x).ψ * (P x).E / (2 * (P x).φ) - s * ((P x).w - 1)) / (1 + s) + x * (P x).T * ((P x).w * ((P x).m + s * ((P x).w - 1)))) (Icc 0 X)
    refine (((ContinuousOn.div ?_ ?_ this).sub ?_).div_const _).add ?_ <;> fun_prop
  refine ⟨by fun_prop, cb, ?_, ?_, cE, ?_⟩ <;> simp only [Pt.U, Pt.J, Pt.a, Pt.g, Pt.p, h.hs, h.hx] <;> fun_prop

theorem deriv {x : ℝ} (hx : x ∈ Ioo 0 X) : HasDerivAt (fun x => x * (P x).m) ((P x).E / 2) x ∧
    HasDerivAt (fun x => (P x).b) (P x).b' x ∧
    HasDerivAt (fun x => x * (P x).a) ((P x).U + (1 + s) * x * (P x).b') x ∧
    HasDerivAt (fun x => x * (P x).J) (P x).J' x := by
  obtain ⟨A0, m0, φ0, E0, -⟩ := h.good x (Ioo_subset_Icc_self hx)
  --> A0 : 0 < (P x).A;  m0 : 0 < (P x).m;  φ0 : 0 < (P x).φ;  E0 : 0 < (P x).E
  have s0 := h.s0
  --> s0 : 0 < s
  have x0 := hx.1
  --> x0 : 0 < x
  have di := hasDerivAt_id' x
  --> di : HasDerivAt (fun x => x) 1 x
  have dw := h.star.dw0 x hx
  --> dw : HasDerivAt (fun x => (P x).w) (P x).F x
  have dφ := h.mode.du x hx
  --> dφ : HasDerivAt (fun x => (P x).φ) (((P x).ψ - 3 * (P x).φ) / (2 * x)) x
  have dψ := h.mode.dw0 x hx
  --> dψ : HasDerivAt (fun x => (P x).ψ) (P x).L x
  have dm : HasDerivAt (fun x => (P x).m) (((P x).w - 3 * (P x).u) / (2 * x)) x := by
    simp only [Pt.m, h.hs]; /-> ⊢ HasDerivAt (fun x => (P x).u + s / 3) (((P x).w - 3 * (P x).u) / (2 * x)) x -/ exact (h.star.du x hx).add_const _
  have dc : HasDerivAt (fun x => x * (P x).m) ((P x).E / 2) x :=
    (di.fun_mul dm).congr_deriv (by simp only [Pt.w_eq, Pt.u_eq]; field_simp; /-> ⊢ (P x).m * 2 + ((P x).E + (P x).m - (P x).s - ((P x).m * 3 - (P x).s)) = (P x).E -/ ring)
  have dT : HasDerivAt (fun x => (P x).T) (2 * (P x).T ^ 2 * (P x).E) x := by
    have dA : HasDerivAt (fun x => (P x).A) (-((P x).E / 2)) x := by simp only [Pt.A, h.hx]; /-> ⊢ HasDerivAt (fun x => 1 - x * (P x).m) (-((P x).E / 2)) x -/ exact dc.const_sub 1
    exact ((hasDerivAt_const x 1).fun_div (dA.const_mul 4) (by positivity)).congr_deriv (by unfold Pt.T; field_simp; /-> ⊢ 4 * (0 * (P x).A * 2 - -(P x).E) = (P x).E * 2 ^ 2 -/ ring)
  have dp : HasDerivAt (fun x => (P x).p) (s * (P x).F) x := by simp only [Pt.p, h.hs]; /-> ⊢ HasDerivAt (fun x => s * ((P x).w - 1)) (s * (P x).F) x -/ exact (dw.sub_const 1).const_mul s
  have dg : HasDerivAt (fun x => (P x).g) _ x := dm.fun_add dp
  --> dg : HasDerivAt (fun x => (P x).g) (((P x).w - 3 * (P x).u) / (2 * x) + s * (P x).F) x
  have dE : HasDerivAt (fun x => (P x).E) ((P x).F - ((P x).w - 3 * (P x).u) / (2 * x)) x := by
    simp only [Pt.E, h.hs]; /-> ⊢ HasDerivAt (fun x => (P x).w + s - (P x).m) ((P x).F - ((P x).w - 3 * (P x).u) / (2 * x)) x -/ exact (dw.add_const s).fun_sub dm
  have db : HasDerivAt (fun x => (P x).b) (P x).b' x := by
    simp only [Pt.b, h.hs, h.hx]
    --> ⊢ HasDerivAt (fun x => (s * (P x).ψ * (P x).E / (2 * (P x).φ) - (P x).p) / (1 + s) + x * (P x).T * ((P x).w * (P x).g)) (P x).b' x
    refine ((((((dψ.const_mul s).fun_mul dE).fun_div (dφ.const_mul 2) (by positivity)).fun_sub dp).div_const _).fun_add
      ((di.fun_mul dT).fun_mul (dw.fun_mul dg))).congr_deriv ?_
    --> ⊢ (((s * (P x).L * (P x).E + s * (P x).ψ * ((P x).F - ((P x).w - 3 * (P x).u) / (2 * x))) * (2 * (P x).φ) - s * (P x).ψ * (P x).E * (2 * (((P x).ψ - 3 * (P x).φ) / (2 * x)))) / (2 * (P x).φ) ^ 2 - s * (P x).F) / (1 + s) + ((1 * (P x).T + x * (2 * (P x).T ^ 2 * (P x).E)) * ((P x).w * (P x).g) + x * (P x).T * ((P x).F * (P x).g + (P x).w * (((P x).w - 3 * (P x).u) / (2 * x) + s * (P x).F))) = (P x).b'
    simp only [Pt.b', Pt.β, Pt.J, Pt.N, Pt.a, Pt.b, Pt.F, Pt.L, Pt.g, Pt.p, Pt.w_eq, Pt.u_eq, h.hs, h.hx]
    field_simp
    ring
  have da : HasDerivAt (fun x => (P x).a) (s * (P x).F + (1 + s) * (P x).b') x := by
    simp only [Pt.a, h.hs]; /-> ⊢ HasDerivAt (fun x => (P x).p + (1 + s) * (P x).b) (s * (P x).F + (1 + s) * (P x).b') x -/ exact dp.fun_add (db.const_mul _)
  refine ⟨dc, db, (di.fun_mul da).congr_deriv ?_, ?_⟩
  --> ⊢ 1 * (P x).a + x * (s * (P x).F + (1 + s) * (P x).b') = (P x).U + (1 + s) * x * (P x).b'
  · simp only [Pt.U, Pt.F, h.hs, h.hx]; field_simp; /-> ⊢ (P x).a + x * ((s * 0 - (1 + s)) * (P x).T * (P x).w * (P x).g + (1 + s) * (P x).b') = (P x).a - x * (1 + s) * (P x).T * (P x).w * (P x).g + x * (1 + s) * (P x).b' -/ ring
  --> ⊢ HasDerivAt (fun x => x * (P x).J) (P x).J' x
  · simp only [Pt.J, h.hx]
    --> ⊢ HasDerivAt (fun x => x * ((P x).a - x * (P x).T * ((P x).g * (P x).g))) (P x).J' x
    refine (di.fun_mul (da.fun_sub ((di.fun_mul dT).fun_mul (dg.fun_mul dg)))).congr_deriv ?_
    --> ⊢ 1 * … + x * (s * (P x).F + (1 + s) * (P x).b' - ((1 * (P x).T + x * (2 * (P x).T ^ 2 * (P x).E)) * ((P x).g * (P x).g) + x * (P x).T * ((((P x).w - 3 * (P x).u) / (2 * x) + s * (P x).F) * (P x).g + (P x).g * (((P x).w - 3 * (P x).u) / (2 * x) + s * (P x).F)))) = (P x).J'
    simp only [Pt.J', Pt.b', Pt.β, Pt.J, Pt.N, Pt.a, Pt.F, Pt.g, Pt.p, Pt.w_eq, Pt.u_eq, h.hs, h.hx]
    field_simp
    ring

theorem centre (hX : 0 ≤ X) : (P 0).b = s ∧ 2 * (P 0).U / (P 0).E = 3 * s := by
  obtain ⟨-, -, φ0, E0, -⟩ := h.good 0 ⟨le_rfl, hX⟩
  --> φ0 : 0 < (P 0).φ;  E0 : 0 < (P 0).E
  have s0 := h.s0
  --> s0 : 0 < s
  have h1 : (P 0).w = 3 * (P 0).u := h.star.centre
  have h2 : (P 0).ψ = 3 * (P 0).φ := h.mode.centre
  have hb : (P 0).b = s := by simp only [Pt.b, Pt.E, Pt.m, Pt.p, h1, h2, h.hs, h.hx]; field_simp; /-> ⊢ s * ((3 * (P 0).u + s) * (3 - 1) - 2 * (3 * (P 0).u - 1)) + 3 * (P 0).u * 2 * (1 + s) * 0 * (P 0).T * (P 0).g = s * 2 * (1 + s) -/ ring
  refine ⟨hb, (div_eq_iff E0.ne').2 ?_⟩
  --> ⊢ 2 * (P 0).U = 3 * s * (P 0).E
  simp only [Pt.U, Pt.a, hb, Pt.E, Pt.m, Pt.p, h1, h.hs, h.hx]; /-> ⊢ 2 * (s * (3 * (P 0).u - 1) + (1 + s) * s - (1 + s) * (0 * (P 0).T * (3 * (P 0).u * (P 0).g))) = 3 * s * (3 * (P 0).u + s - ((P 0).u + s / 3)) -/ ring

theorem beta {x : ℝ} (hx : x ∈ Icc 0 X) : 0 ≤ (P x).β ∧ (P x).β ≤ 8 * x := by
  have s0 := h.s0
  --> s0 : 0 < s
  have cb := h.cont.2.1
  --> cb : ContinuousOn (fun x => (P x).b) (Icc 0 X)
  have cβ : ContinuousOn (fun x => (P x).β) (Icc 0 X) := by simp only [Pt.β, h.hs]; /-> ⊢ ContinuousOn (fun x => 1 - (P x).b / s) (Icc 0 X) -/ fun_prop
  have β0 : (P 0).β = 0 := by simp [Pt.β, h.hs, (h.centre (hx.1.trans hx.2)).1, s0.ne']
  have dβ : ∀ x ∈ Ioo 0 X, HasDerivAt (fun x => (P x).β) ((P x).N / s - (P x).β * ((P x).J / ((P x).E * x * s))) x := fun x hx => by
    --> hx✝ : x✝ ∈ Icc 0 X;  hx : x ∈ Ioo 0 X
    --> ⊢ HasDerivAt (fun x => (P x).β) ((P x).N / s - (P x).β * ((P x).J / ((P x).E * x * s))) x
    have := ((h.deriv hx).2.1.div_const s).const_sub 1
    --> this : HasDerivAt (fun x => 1 - (P x).b / s) (-((P x).b' / s)) x
    exact (this.congr_of_eventuallyEq (.of_forall fun y => by simp only [Pt.β, h.hs])).congr_deriv (by
      --> ⊢ -((P x).b' / s) = (P x).N / s - (P x).β * ((P x).J / ((P x).E * x * s))
      simp only [Pt.b', h.hx]; /-> ⊢ -(((P x).β * (P x).J / ((P x).E * x) - (P x).N) / s) = (P x).N / s - (P x).β * ((P x).J / ((P x).E * x * s)) -/ ring)
  constructor
  --> ⊢ 0 ≤ (P x).β
  · refine neg_nonpos.1 (fence (f := fun x => -(P x).β) cβ.neg (by simp [β0]) (fun x hx hp => ⟨_, (dβ x hx).neg, ?_⟩) x hx)
    --> hx✝ : x✝ ∈ Icc 0 X;  hx : x ∈ Ioo 0 X;  hp : 0 < -(P x).β
    --> ⊢ -((P x).N / s - (P x).β * ((P x).J / ((P x).E * x * s))) ≤ 0
    obtain ⟨-, -, -, E0, -, -, -, N0, -, -, -, -, J0 | ⟨h1, -⟩⟩ := h.good x (Ioo_subset_Icc_self hx)
    --> E0 : 0 < (P x).E;  N0 : 0 < (P x).N;  J0 : 0 < (P x).J
    · have := hx.1
      --> this : 0 < x
      have : 0 < -(P x).β * ((P x).J / ((P x).E * x * s)) := mul_pos hp (by positivity)
      linarith [div_pos N0 s0]
    --> E0 : 0 < (P x).E;  N0 : 0 < (P x).N;  h1 : 0 < (P x).β
    · linarith
  --> ⊢ (P x).β ≤ 8 * x
  · refine sub_nonpos.1 (fence (f := fun x => (P x).β - 8 * x) (by fun_prop) (by simp [β0])
      (fun x hx hp => ⟨_, (dβ x hx).sub ((hasDerivAt_id' x).const_mul 8), ?_⟩) x hx)
    --> hx✝ : x✝ ∈ Icc 0 X;  hx : x ∈ Ioo 0 X;  hp : 0 < (P x).β - 8 * x
    --> ⊢ (P x).N / s - (P x).β * ((P x).J / ((P x).E * x * s)) - 8 * 1 ≤ 0
    obtain ⟨-, -, -, E0, -, -, -, -, N1, -, -, -, J0 | ⟨-, h1, -⟩⟩ := h.good x (Ioo_subset_Icc_self hx)
    --> E0 : 0 < (P x).E;  N1 : (P x).N < 8 * (P x).s;  J0 : 0 < (P x).J
    · have := hx.1
      --> this : 0 < x
      have : 0 < (P x).β * ((P x).J / ((P x).E * x * s)) := mul_pos (by linarith) (by positivity)
      rw [h.hs] at N1
      --> N1 : (P x).N < 8 * s
      linarith [(div_lt_iff₀ s0).2 N1]
    --> E0 : 0 < (P x).E;  N1 : (P x).N < 8 * (P x).s;  h1 : (P x).β < 8 * (P x).x
    · linarith [h.hx x]

theorem mass_le {x y : ℝ} (hx : 0 ≤ x) (hxy : x ≤ y) (hy : y ≤ X) (hw : ∀ z ∈ Icc 0 y, 1 ≤ (P z).w) :
    (P x).H ≤ (P y).H + 1000 * (y * (P y).J) ^ 2 := by
  obtain ⟨cc, cb, ca, cJ, -⟩ := h.cont
  --> cc : ContinuousOn (fun x => x * (P x).m) (Icc 0 X);  cb : ContinuousOn (fun x => (P x).b) (Icc 0 X)
  --> ca : ContinuousOn (fun x => (P x).a) (Icc 0 X);  cJ : ContinuousOn (fun x => (P x).J) (Icc 0 X)
  have s0 := h.s0
  --> s0 : 0 < s
  have := mvt_le (f := fun x => -(x * (P x).m * (x * (P x).m) * (x * (P x).a) / (P x).b + 1000 * min (x * (P x).J) 0 ^ 2))
    (C := 0) hxy (ContinuousOn.mono (s := Icc 0 X) ((((cc.mul cc).mul (continuousOn_id.mul ca)).div cb fun x hx =>
      (h.good x hx).2.2.2.2.1.ne').add (by fun_prop)).neg (Icc_subset_Icc hx hy)) fun z hz => by
    --> z : ℝ;  hz : z ∈ Ioo x y
    --> ⊢ ∃ d, HasDerivAt (fun x => -(x * (P x).m * (x * (P x).m) * (x * (P x).a) / (P x).b + 1000 * min (x * (P x).J) 0 ^ 2)) d z ∧ d ≤ 0
    have hz' : z ∈ Ioo 0 X := ⟨hx.trans_lt hz.1, hz.2.trans_le hy⟩
    have z0 := hz'.1
    --> z0 : 0 < z
    obtain ⟨dc, db, da, dJ⟩ := h.deriv hz'
    --> dc : HasDerivAt (fun x => x * (P x).m) ((P z).E / 2) z;  db : HasDerivAt (fun x => (P x).b) (P z).b' z
    --> da : HasDerivAt (fun x => x * (P x).a) ((P z).U + (1 + s) * z * (P z).b') z
    --> dJ : HasDerivAt (fun x => x * (P x).J) (P z).J' z
    obtain ⟨A0, m0, -, E0, b0, -, k0, -, -, -, -, -, hJ⟩ := h.good z (Ioo_subset_Icc_self hz')
    --> A0 : 0 < (P z).A;  m0 : 0 < (P z).m;  E0 : 0 < (P z).E;  b0 : 0 < (P z).b;  k0 : 0 < (P z).k
    --> hJ : 0 < (P z).J ∨ 0 < (P z).β ∧ (P z).β < 8 * (P z).x ∧ (P z).x * (P z).m * (P z).m * (P z).k / (P z).b + 2000 * (P z).J' < 0
    have w1 := hw z ⟨z0.le, hz.2.le⟩
    --> w1 : 1 ≤ (P z).w
    have p0 : 0 ≤ (P z).p := by rw [Pt.p, h.hs]; /-> ⊢ 0 ≤ s * ((P z).w - 1) -/ exact mul_nonneg s0.le (by linarith)
    have T0 : 0 < (P z).T := by unfold Pt.T; /-> ⊢ 0 < 1 / (4 * (P z).A) -/ positivity
    have dH := (((dc.fun_mul dc).fun_mul da).fun_div db b0.ne').congr_deriv
      (g' := z * (P z).J * (z * (P z).m * (P z).m * (P z).k / (P z).b) +
        z ^ 3 * (P z).m * (P z).T * (P z).p / (P z).b * (((P z).w + s) * (2 * (P z).m + (P z).p) + (P z).m * (P z).p)) (by
      --> ⊢ ((((P z).E / 2 * (z * (P z).m) + z * (P z).m * ((P z).E / 2)) * (z * (P z).a) + z * (P z).m * (z * (P z).m) * ((P z).U + (1 + s) * z * (P z).b')) * (P z).b - z * (P z).m * (z * (P z).m) * (z * (P z).a) * (P z).b') / (P z).b ^ 2 = z * (P z).J * (z * (P z).m * (P z).m * (P z).k / (P z).b) + z ^ 3 * (P z).m * (P z).T * (P z).p / (P z).b * (((P z).w + s) * (2 * (P z).m + (P z).p) + (P z).m * (P z).p)
      simp only [Pt.U, Pt.k, Pt.b', Pt.β, Pt.J, Pt.N, Pt.a, Pt.g, Pt.p, Pt.w_eq, h.hs, h.hx]
      field_simp
      ring)
    --> dH : HasDerivAt (fun y => y * (P y).m * (y * (P y).m) * (y * (P y).a) / (P y).b) (z * (P z).J * (z * (P z).m * (P z).m * (P z).k / (P z).b) + z ^ 3 * (P z).m * (P z).T * (P z).p / (P z).b * (((P z).w + s) * (2 * (P z).m + (P z).p) + (P z).m * (P z).p)) z
    refine ⟨_, (dH.fun_add (((hasDerivAt_negSq _).comp (h := fun x => x * (P x).J) z dJ).const_mul 1000)).neg, ?_⟩
    --> ⊢ -(z * (P z).J * (z * (P z).m * (P z).m * (P z).k / (P z).b) + z ^ 3 * (P z).m * (P z).T * (P z).p / (P z).b * (((P z).w + s) * (2 * (P z).m + (P z).p) + (P z).m * (P z).p) + 1000 * (2 * min (z * (P z).J) 0 * (P z).J')) ≤ 0
    have h1 : 0 ≤ z ^ 3 * (P z).m * (P z).T * (P z).p / (P z).b * (((P z).w + s) * (2 * (P z).m + (P z).p) + (P z).m * (P z).p) := by
      positivity
    rcases le_or_gt 0 (P z).J with J0 | J0
    --> J0 : 0 ≤ (P z).J
    · rw [min_eq_right (by positivity)]
      --> ⊢ -(… + 1000 * (2 * 0 * (P z).J')) ≤ 0
      have : 0 ≤ z * (P z).J * (z * (P z).m * (P z).m * (P z).k / (P z).b) := by positivity
      linarith
    --> J0 : (P z).J < 0
    · have h2 := mul_neg_of_pos_of_neg z0 J0
      --> h2 : z * (P z).J < 0
      have h3 := mul_pos_of_neg_of_neg h2 (hJ.resolve_left (not_lt.2 J0.le)).2.2
      --> h3 : 0 < z * (P z).J * ((P z).x * (P z).m * (P z).m * (P z).k / (P z).b + 2000 * (P z).J')
      rw [h.hx] at h3
      --> h3 : 0 < z * (P z).J * (z * (P z).m * (P z).m * (P z).k / (P z).b + 2000 * (P z).J')
      rw [min_eq_left h2.le]
      --> ⊢ -(… + 1000 * (2 * (z * (P z).J) * (P z).J')) ≤ 0
      linarith
  --> this : -(y * (P y).m * (y * (P y).m) * (y * (P y).a) / (P y).b + 1000 * min (y * (P y).J) 0 ^ 2) - -(x * (P x).m * (x * (P x).m) * (x * (P x).a) / (P x).b + 1000 * min (x * (P x).J) 0 ^ 2) ≤ 0 * (y - x)
  have h2 : min (y * (P y).J) 0 ^ 2 ≤ (y * (P y).J) ^ 2 := by
    rcases le_total (y * (P y).J) 0 with h | h
    --> h : y * (P y).J ≤ 0
    · rw [min_eq_left h]
    --> h : 0 ≤ y * (P y).J
    · rw [min_eq_right h]; /-> ⊢ 0 ^ 2 ≤ (y * (P y).J) ^ 2 -/ nlinarith
  simp only [Pt.H, h.hx]
  --> ⊢ x * (P x).m * (x * (P x).m) * (x * (P x).a) / (P x).b ≤ y * (P y).m * (y * (P y).m) * (y * (P y).a) / (P y).b + 1000 * (y * (P y).J) ^ 2
  linarith [sq_nonneg (min (x * (P x).J) 0)]

theorem falls {x y : ℝ} (hx : 0 ≤ x) (hxy : x ≤ y) (hy : y ≤ X) : (P y).w - (P x).w ≤ -1 / 100 * (y - x) :=
  mvt_le hxy h.star.cw.continuousOn fun z hz => by
    --> ⊢ ∃ d, HasDerivAt (fun x => (P x).w) d z ∧ d ≤ -1 / 100
    have hz' : z ∈ Ioo 0 X := ⟨hx.trans_lt hz.1, hz.2.trans_le hy⟩
    obtain ⟨-, -, -, -, -, -, -, -, -, h1, -⟩ := h.good z (Ioo_subset_Icc_self hz')
    --> h1 : 100 * (P z).F + 1 < 0
    exact ⟨_, h.star.dw0 z hz', by linarith⟩

/-- The pointwise inequalities that make the tangent line a barrier. -/
theorem tangent {x : ℝ} (hx : x ∈ Ioo 0 X) (Z : ℝ) :
    |(P x).b'| ≤ 8 * |(P x).J| / (P x).E + 8 * s ∧
    drift s (x * (P x).m) (x * (P x).a - (P x).b * Z) Z (P x).b
      (((P x).U + (1 + s) * x * (P x).b') * ((P x).E / 2)⁻¹) ((P x).b' * ((P x).E / 2)⁻¹) ≤ 0 := by
  obtain ⟨A0, m0, -, E0, b0, a0, -, N0, N1, -, -, hΩ, -⟩ := h.good x (Ioo_subset_Icc_self hx)
  --> A0 : 0 < (P x).A;  m0 : 0 < (P x).m;  E0 : 0 < (P x).E;  b0 : 0 < (P x).b;  a0 : 0 < (P x).a
  --> N0 : 0 < (P x).N;  N1 : (P x).N < 8 * (P x).s
  --> hΩ : (P x).β * ((P x).β * (P x).a) < (P x).x * (P x).Ω ∨ 8 * ((P x).β * (P x).a) < (P x).Ω
  obtain ⟨β0, β1⟩ := h.beta (Ioo_subset_Icc_self hx)
  --> β0 : 0 ≤ (P x).β;  β1 : (P x).β ≤ 8 * x
  have s0 := h.s0
  --> s0 : 0 < s
  have x0 := hx.1
  --> x0 : 0 < x
  rw [h.hs] at N1; rw [h.hx] at hΩ
  --> N1 : (P x).N < 8 * s
  --> hΩ : (P x).β * ((P x).β * (P x).a) < x * (P x).Ω ∨ 8 * ((P x).β * (P x).a) < (P x).Ω
  constructor
  --> ⊢ |(P x).b'| ≤ 8 * |(P x).J| / (P x).E + 8 * s
  · refine (abs_sub _ _).trans (add_le_add ?_ (by rw [abs_of_pos N0]; /-> ⊢ (P x).N ≤ 8 * s -/ exact N1.le))
    --> ⊢ |(P x).β * (P x).J / ((P x).E * (P x).x)| ≤ 8 * |(P x).J| / (P x).E
    rw [h.hx, abs_div, abs_mul, abs_of_nonneg β0, abs_of_pos (mul_pos E0 x0)]
    --> ⊢ (P x).β * |(P x).J| / ((P x).E * x) ≤ 8 * |(P x).J| / (P x).E
    calc _ ≤ 8 * x * |(P x).J| / ((P x).E * x) := by gcongr
      _ = _ := by field_simp
  --> ⊢ drift s (x * (P x).m) (x * (P x).a - (P x).b * Z) Z (P x).b (((P x).U + (1 + s) * x * (P x).b') * ((P x).E / 2)⁻¹) ((P x).b' * ((P x).E / 2)⁻¹) ≤ 0
  · have h1 : (P x).β * ((P x).β * (P x).a) - x * (P x).Ω ≤ 0 := by
      rcases hΩ with h1 | h1
      --> h1 : (P x).β * ((P x).β * (P x).a) < x * (P x).Ω
      · linarith
      --> h1 : 8 * ((P x).β * (P x).a) < (P x).Ω
      · nlinarith [mul_nonneg β0 a0.le]
    refine le_of_eq_of_le ?_ (mul_nonpos_of_nonneg_of_nonpos (by positivity : 0 ≤ (Z - (1 + s) * x) ^ 2 / (x * (P x).E ^ 2)) h1)
    --> ⊢ … = (Z - (1 + s) * x) ^ 2 / (x * (P x).E ^ 2) * ((P x).β * ((P x).β * (P x).a) - x * (P x).Ω)
    have hT : ∀ y, y / (4 * (1 - x * (P x).m)) = y * (P x).T := fun y => by rw [Pt.T, Pt.A, h.hx, mul_one_div]
    simp only [drift, hT, Pt.Ω, Pt.U, Pt.b', Pt.β, Pt.J, Pt.N, Pt.a, Pt.g, Pt.p, Pt.w_eq, h.hs, h.hx]
    field_simp
    ring

theorem upper (hs : s = stiffness) {y : ℝ} (hy : y ∈ Ioo 0 X) (hw : (P y).w = 1) (hJ : (P y).J ≤ 0) {R m p ε} (star : IsStar R m p ε) :
    32 * π * m R ^ 2 ≤ (P y).H + 1000 * (y * (P y).J) ^ 2 := by
  obtain ⟨cc, cb, ca, cJ, cE, cU⟩ := h.cont
  --> cc : ContinuousOn (fun x => x * (P x).m) (Icc 0 X);  cb : ContinuousOn (fun x => (P x).b) (Icc 0 X)
  --> ca : ContinuousOn (fun x => (P x).a) (Icc 0 X);  cJ : ContinuousOn (fun x => (P x).J) (Icc 0 X)
  --> cE : ContinuousOn (fun x => (P x).E) (Icc 0 X);  cU : ContinuousOn (fun x => (P x).U) (Icc 0 X)
  have s0 := h.s0
  --> s0 : 0 < s
  have X0 := hy.1.trans hy.2
  --> X0 : 0 < X
  have hy' := Ioo_subset_Icc_self hy
  --> hy' : y ∈ Icc 0 X
  have E0 := fun x hx => (h.good x hx).2.2.2.1
  --> E0 : ∀ x ∈ Icc 0 X, 0 < (P x).E
  obtain ⟨mono, g, gc, gm, gf, fg, gd⟩ := exists_inverse (f := fun x => x * (P x).m) (f' := fun x => (P x).E / 2) X0 (zero_mul _) cc
    fun x hx => ⟨(h.deriv hx).1, half_pos (E0 x (Ioo_subset_Icc_self hx))⟩
  --> mono : StrictMonoOn (fun x => x * (P x).m) (Icc 0 X);  g : ℝ → ℝ;  gc : Continuous g
  --> gm : ∀ (x : ℝ), g x ∈ Icc 0 X;  gf : ∀ t ∈ Icc 0 X, g (t * (P t).m) = t
  --> fg : ∀ x ∈ Icc 0 (X * (P X).m), g x * (P (g x)).m = x
  --> gd : ∀ x ∈ Ioo 0 (X * (P X).m), g x ∈ Ioo 0 X ∧ HasDerivAt g ((P (g x)).E / 2)⁻¹ x
  have g0 : g 0 = 0 := by simpa using gf 0 ⟨le_rfl, X0.le⟩
  have lt := mono hy' ⟨X0.le, le_rfl⟩ hy.2
  --> lt : (fun x => x * (P x).m) y < (fun x => x * (P x).m) X
  let B := fun x => (8 * |(P x).J| / (P x).E + 8 * s) * 2 / (P x).E
  have En := fun x hx => (E0 x hx).ne'
  --> En : ∀ x ∈ Icc 0 X, (P x).E ≠ 0
  have cB : ContinuousOn B (Icc 0 X) :=
    ((((continuousOn_const.mul cJ.abs).div cE En).add continuousOn_const).mul continuousOn_const).div cE En
  have cV : ContinuousOn (fun x => 2 * (P x).U / (P x).E - B x * ((1 + s) * x)) (Icc 0 X) :=
    ((continuousOn_const.mul cU).div cE En).sub (cB.mul (by fun_prop))
  refine star.barrier (hs ▸ s0) (a := fun c => g c * (P (g c)).a) (b := fun c => (P (g c)).b) (C := y * (P y).m)
    (mul_pos hy.1 (h.good y hy').2.1) (gc.mul (ca.comp_continuous gc gm)) (cb.comp_continuous gc gm)
    (cV.comp_continuous gc gm) (cB.comp_continuous gc gm) (by simp [g0]) ?_ ?_ (fun c hc => ?_) (fun c hc => ?_)
  --> ⊢ 2 * stiffness < ((fun x => 2 * (P x).U / (P x).E - B x * ((1 + s) * x)) ∘ g) 0
  · simp only [Function.comp, g0, (h.centre X0.le).2]; /-> ⊢ 2 * stiffness < 3 * s - B 0 * ((1 + s) * 0) -/ linarith
  --> ⊢ g (y * (P y).m) * (P (g (y * (P y).m))).a ≤ (y * (P y).m) ^ 2 / (4 * (1 - y * (P y).m))
  · have := mul_nonpos_of_nonneg_of_nonpos hy.1.le hJ
    --> this : y * (P y).J ≤ 0
    simp only [Pt.J, Pt.g, Pt.p, hw, Pt.T, Pt.A, h.hx] at this
    --> this : y * ((P y).a - y * (1 / (4 * (1 - y * (P y).m))) * (((P y).m + (P y).s * (1 - 1)) * ((P y).m + (P y).s * (1 - 1)))) ≤ 0
    simp only [gf y hy']
    --> ⊢ y * (P y).a ≤ (y * (P y).m) ^ 2 / (4 * (1 - y * (P y).m))
    linear_combination this
  --> c : ℝ;  hc : c ∈ Ioc 0 (y * (P y).m)
  --> ⊢ ∃ a' b', HasDerivAt (fun c => g c * (P (g c)).a) a' c ∧ HasDerivAt (fun c => (P (g c)).b) b' c ∧ ∀ (Z : ℝ), ((fun x => 2 * (P x).U / (P x).E - B x * ((1 + s) * x)) ∘ g) c - (B ∘ g) c * |Z| ≤ a' - b' * Z ∧ drift stiffness c (g c * (P (g c)).a - (P (g c)).b * Z) Z (P (g c)).b a' b' ≤ 0
  · have hc' : c ∈ Ioo 0 (X * (P X).m) := ⟨hc.1, hc.2.trans_lt lt⟩
    obtain ⟨hx, dg⟩ := gd c hc'
    --> hx : g c ∈ Ioo 0 X;  dg : HasDerivAt g ((P (g c)).E / 2)⁻¹ c
    obtain ⟨-, db, da, -⟩ := h.deriv hx
    --> db : HasDerivAt (fun x => (P x).b) (P (g c)).b' (g c)
    --> da : HasDerivAt (fun x => x * (P x).a) ((P (g c)).U + (1 + s) * g c * (P (g c)).b') (g c)
    refine ⟨_, _, da.comp c dg, db.comp c dg, fun Z => ?_⟩
    --> Z : ℝ
    --> ⊢ … ≤ ((P (g c)).U + (1 + s) * g c * (P (g c)).b') * ((P (g c)).E / 2)⁻¹ - (P (g c)).b' * ((P (g c)).E / 2)⁻¹ * Z ∧ drift stiffness c … Z (P (g c)).b (((P (g c)).U + (1 + s) * g c * (P (g c)).b') * ((P (g c)).E / 2)⁻¹) ((P (g c)).b' * ((P (g c)).E / 2)⁻¹) ≤ 0
    obtain ⟨t1, t2⟩ := h.tangent hx Z
    --> t1 : |(P (g c)).b'| ≤ 8 * |(P (g c)).J| / (P (g c)).E + 8 * s
    --> t2 : drift s (g c * (P (g c)).m) (g c * (P (g c)).a - (P (g c)).b * Z) Z (P (g c)).b (((P (g c)).U + (1 + s) * g c * (P (g c)).b') * ((P (g c)).E / 2)⁻¹) ((P (g c)).b' * ((P (g c)).E / 2)⁻¹) ≤ 0
    refine ⟨?_, by rw [fg c (Ioo_subset_Icc_self hc')] at t2; rw [← hs]; /-> t2 : drift s c … Z (P (g c)).b … … ≤ 0  ⊢ drift s c … Z (P (g c)).b … … ≤ 0 -/ exact t2⟩
    --> ⊢ ((fun x => 2 * (P x).U / (P x).E - B x * ((1 + s) * x)) ∘ g) c - (B ∘ g) c * |Z| ≤ ((P (g c)).U + (1 + s) * g c * (P (g c)).b') * ((P (g c)).E / 2)⁻¹ - (P (g c)).b' * ((P (g c)).E / 2)⁻¹ * Z
    have E0 := E0 _ (gm c)
    --> E0 : 0 < (P (g c)).E
    have x0 := hx.1
    --> x0 : 0 < g c
    simp only [Function.comp, B]
    --> ⊢ 2 * (P (g c)).U / (P (g c)).E - (8 * |(P (g c)).J| / (P (g c)).E + 8 * s) * 2 / (P (g c)).E * ((1 + s) * g c) - (8 * |(P (g c)).J| / (P (g c)).E + 8 * s) * 2 / (P (g c)).E * |Z| ≤ …
    generalize g c = x at *
    --> x : ℝ;  hx : x ∈ Ioo 0 X;  dg : HasDerivAt g ((P x).E / 2)⁻¹ c
    --> db : HasDerivAt (fun x => (P x).b) (P x).b' x
    --> da : HasDerivAt (fun x => x * (P x).a) ((P x).U + (1 + s) * x * (P x).b') x
    --> t1 : |(P x).b'| ≤ 8 * |(P x).J| / (P x).E + 8 * s
    --> t2 : drift s (x * (P x).m) (x * (P x).a - (P x).b * Z) Z (P x).b (((P x).U + (1 + s) * x * (P x).b') * ((P x).E / 2)⁻¹) ((P x).b' * ((P x).E / 2)⁻¹) ≤ 0
    --> E0 : 0 < (P x).E;  x0 : 0 < x
    --> ⊢ 2 * (P x).U / (P x).E - (8 * |(P x).J| / (P x).E + 8 * s) * 2 / (P x).E * ((1 + s) * x) - (8 * |(P x).J| / (P x).E + 8 * s) * 2 / (P x).E * |Z| ≤ ((P x).U + (1 + s) * x * (P x).b') * ((P x).E / 2)⁻¹ - (P x).b' * ((P x).E / 2)⁻¹ * Z
    generalize 8 * |(P x).J| / (P x).E + 8 * s = D at t1
    --> D : ℝ;  t1 : |(P x).b'| ≤ D
    --> ⊢ 2 * (P x).U / (P x).E - D * 2 / (P x).E * ((1 + s) * x) - D * 2 / (P x).E * |Z| ≤ …
    have h1 : (P x).b' * Z ≤ D * |Z| := (le_abs_self _).trans (by rw [abs_mul]; /-> ⊢ |(P x).b'| * |Z| ≤ D * |Z| -/ gcongr)
    have h2 := mul_le_mul_of_nonneg_left (abs_le.1 t1).1 (by positivity : 0 ≤ (1 + s) * x)
    --> h2 : (1 + s) * x * -D ≤ (1 + s) * x * (P x).b'
    field_simp
    --> ⊢ (P x).U - D * (1 + s) * x - D * |Z| ≤ (P x).U + (1 + s) * x * (P x).b' - (P x).b' * Z
    linarith
  --> c : ℝ;  hc : c ∈ Ioc 0 (y * (P y).m)
  --> ⊢ 0 < (P (g c)).b ∧ c ^ 2 * (g c * (P (g c)).a) / (P (g c)).b ≤ (P y).H + 1000 * (y * (P y).J) ^ 2
  · have hc' : c ∈ Icc 0 (X * (P X).m) := ⟨hc.1.le, hc.2.trans lt.le⟩
    have le : g c ≤ y := (mono.le_iff_le (gm c) hy').1 ((fg c hc').trans_le hc.2)
    have := h.mass_le (gm c).1 le hy'.2 fun z hz => by linarith [h.falls hz.1 hz.2 hy'.2, hz.2]
    --> this : (P (g c)).H ≤ (P y).H + 1000 * (y * (P y).J) ^ 2
    rw [Pt.H, h.hx, fg c hc', ← sq] at this
    --> this : c ^ 2 * (g c * (P (g c)).a) / (P (g c)).b ≤ (P y).H + 1000 * (y * (P y).J) ^ 2
    exact ⟨(h.good _ (gm c)).2.2.2.2.1, this⟩

theorem lower (hs : s = stiffness) {y : ℝ} (hy : y ∈ Ioo 0 X) (hw : (P y).w = 1) :
    ∃ R m p ε, IsStar R m p ε ∧ 0 < m R ∧ 32 * π * m R ^ 2 = (1 + s) * y ^ 3 * (P y).m ^ 2 := by
  have s0 := h.s0
  --> s0 : 0 < s
  obtain ⟨k, k0, hk⟩ : ∃ k, 0 < k ∧ π = k * (1 + s) / 8 := ⟨8 * π / (1 + s), by positivity, by field_simp⟩
  obtain ⟨R, R0, rfl⟩ : ∃ R, 0 < R ∧ y = k * R ^ 2 := ⟨√(y / k), Real.sqrt_pos.2 (div_pos hy.1 k0), by
    --> ⊢ y = k * √(y / k) ^ 2
    rw [Real.sq_sqrt (div_pos hy.1 k0).le]; /-> ⊢ y = k * (y / k) -/ field_simp⟩
  --> ⊢ ∃ R_1 m p ε, IsStar R_1 m p ε ∧ 0 < m R_1 ∧ 32 * π * m R_1 ^ 2 = (1 + s) * (k * R ^ 2) ^ 3 * (P (k * R ^ 2)).m ^ 2
  have mem : ∀ r ∈ Ioc 0 R, k * r ^ 2 ∈ Ioo 0 X := fun r ⟨h1, h2⟩ => ⟨by positivity, lt_of_le_of_lt (by gcongr) hy.2⟩
  have cu : Continuous fun r => (P (k * r ^ 2)).u := h.star.cu.comp (f := fun r : ℝ => k * r ^ 2) (by fun_prop)
  have cw : Continuous fun r => (P (k * r ^ 2)).w := h.star.cw.comp (f := fun r : ℝ => k * r ^ 2) (by fun_prop)
  have dx := fun r : ℝ => ((hasDerivAt_id' r).fun_pow 2).const_mul k
  --> dx : ∀ (r : ℝ), HasDerivAt (fun y => k * y ^ 2) (k * (↑2 * r ^ (2 - 1) * 1)) r
  have hA : ∀ r, r - 2 * (k * r ^ 3 * ((P (k * r ^ 2)).u + s / 3) / 2) = r * (P (k * r ^ 2)).A := fun r => by
    --> r : ℝ  ⊢ r - 2 * (k * r ^ 3 * ((P (k * r ^ 2)).u + s / 3) / 2) = r * (P (k * r ^ 2)).A
    simp only [Pt.A, Pt.m, h.hx, h.hs]; /-> ⊢ r - 2 * (k * r ^ 3 * ((P (k * r ^ 2)).u + s / 3) / 2) = r * (1 - k * r ^ 2 * ((P (k * r ^ 2)).u + s / 3)) -/ ring
  refine ⟨R, fun r => k * r ^ 3 * ((P (k * r ^ 2)).u + s / 3) / 2, fun r => s * ((P (k * r ^ 2)).w - 1) / (1 + s),
    fun r => ((P (k * r ^ 2)).w + s) / (1 + s), ⟨R0, ⟨?_, ?_, ?_⟩, by simp, ?_, fun r hr => ?_, fun r hr => ?_, fun r hr => ?_, ?_⟩, ?_, ?_⟩
  --> ⊢ Continuous fun r => k * r ^ 3 * ((P (k * r ^ 2)).u + s / 3) / 2
  · exact ((by fun_prop : Continuous fun r : ℝ => k * r ^ 3).mul (cu.add continuous_const)).div_const _
  --> ⊢ Continuous fun r => s * ((P (k * r ^ 2)).w - 1) / (1 + s)
  · exact (continuous_const.mul (cw.sub continuous_const)).div_const _
  --> ⊢ Continuous fun r => ((P (k * r ^ 2)).w + s) / (1 + s)
  · exact (cw.add continuous_const).div_const _
  --> ⊢ s * ((P (k * R ^ 2)).w - 1) / (1 + s) = 0 ∧ 1 ≤ ((P (k * R ^ 2)).w + s) / (1 + s)
  · simp only [hw]; /-> ⊢ s * (1 - 1) / (1 + s) = 0 ∧ 1 ≤ (1 + s) / (1 + s) -/ exact ⟨by simp, (div_self (by positivity)).ge⟩
  --> r : ℝ;  hr : r ∈ Ioc 0 R  ⊢ 2 * (k * r ^ 3 * ((P (k * r ^ 2)).u + s / 3) / 2) < r
  · rw [← sub_pos, hA]; /-> ⊢ 0 < r * (P (k * r ^ 2)).A -/ exact mul_pos hr.1 (h.good _ (Ioo_subset_Icc_self (mem r hr))).1
  --> r : ℝ;  hr : r ∈ Ioo 0 R
  --> ⊢ HasDerivAt (fun r => k * r ^ 3 * ((P (k * r ^ 2)).u + s / 3) / 2) (4 * π * r ^ 2 * (((P (k * r ^ 2)).w + s) / (1 + s))) r
  · have r0 := hr.1
    --> r0 : 0 < r
    refine (((((hasDerivAt_id' r).fun_pow 3).const_mul k).fun_mul (((h.star.du _ (mem r ⟨r0, hr.2.le⟩)).comp
      (h := fun r => k * r ^ 2) r (dx r)).add_const (s / 3))).div_const 2).congr_deriv ?_
    --> ⊢ (k * (↑3 * r ^ (3 - 1) * 1) * (((fun x => (P x).u) ∘ fun r => k * r ^ 2) r + s / 3) + k * r ^ 3 * (((P (k * r ^ 2)).w - 3 * (P (k * r ^ 2)).u) / (2 * (k * r ^ 2)) * (k * (↑2 * r ^ (2 - 1) * 1)))) / 2 = 4 * π * r ^ 2 * (((P (k * r ^ 2)).w + s) / (1 + s))
    rw [hk]; norm_num; field_simp; /-> ⊢ (3 * (P (k * r ^ 2)).u + s + …) * 8 = 2 * 4 * ((P (k * r ^ 2)).w + s) -/ ring
  --> r : ℝ;  hr : r ∈ Ioo 0 R
  --> ⊢ HasDerivAt (fun r => s * ((P (k * r ^ 2)).w - 1) / (1 + s)) (-(((P (k * r ^ 2)).w + s) / (1 + s) + s * ((P (k * r ^ 2)).w - 1) / (1 + s)) * (k * r ^ 3 * ((P (k * r ^ 2)).u + s / 3) / 2 + 4 * π * r ^ 3 * (s * ((P (k * r ^ 2)).w - 1) / (1 + s))) / (r * (r - 2 * (k * r ^ 3 * ((P (k * r ^ 2)).u + s / 3) / 2)))) r
  · have r0 := hr.1
    --> r0 : 0 < r
    have A0 := (h.good _ (Ioo_subset_Icc_self (mem r ⟨r0, hr.2.le⟩))).1
    --> A0 : 0 < (P (k * r ^ 2)).A
    refine (((((h.star.dw0 _ (mem r ⟨r0, hr.2.le⟩)).comp
      (h := fun r => k * r ^ 2) r (dx r)).sub_const 1).const_mul s).div_const (1 + s)).congr_deriv ?_
    --> ⊢ s * ((P (k * r ^ 2)).F * (k * (↑2 * r ^ (2 - 1) * 1))) / (1 + s) = … / …
    rw [hA, hk]
    --> ⊢ … = … * (… + 4 * (k * (1 + s) / 8) * r ^ 3 * …) / (r * (r * (P (k * r ^ 2)).A))
    simp only [Pt.F, Pt.T, Pt.g, Pt.p, Pt.m, h.hs]
    --> ⊢ s * ((0 - (1 + s) / s) * (1 / (4 * (P (k * r ^ 2)).A)) * ((P (k * r ^ 2)).w * ((P (k * r ^ 2)).u + s / 3 + s * ((P (k * r ^ 2)).w - 1))) * (k * (↑2 * r ^ (2 - 1) * 1))) / (1 + s) = …
    norm_num; field_simp; /-> ⊢ -((1 + s) * (P (k * r ^ 2)).w * ((P (k * r ^ 2)).u * 3 + s + s * 3 * ((P (k * r ^ 2)).w - 1)) * 2 ^ 2 * 8) = 4 * (-(s * ((P (k * r ^ 2)).w - 1)) + -((P (k * r ^ 2)).w + s)) * (((P (k * r ^ 2)).u * 3 + s) * 8 + s * 4 * 3 * ((P (k * r ^ 2)).w - 1) * 2) -/ ring
  --> ⊢ ∀ (a b : ℝ), 0 ≤ a → a ≤ b → b ≤ R → s * ((P (k * b ^ 2)).w - 1) / (1 + s) ≤ s * ((P (k * a ^ 2)).w - 1) / (1 + s) ∧ s * ((P (k * a ^ 2)).w - 1) / (1 + s) - s * ((P (k * b ^ 2)).w - 1) / (1 + s) ≤ stiffness * (((P (k * a ^ 2)).w + s) / (1 + s) - ((P (k * b ^ 2)).w + s) / (1 + s))
  · intro a b ha hab hb
    --> a b : ℝ;  ha : 0 ≤ a;  hab : a ≤ b;  hb : b ≤ R
    have h1 : k * a ^ 2 ≤ k * b ^ 2 := by gcongr
    have b0 := ha.trans hab
    --> b0 : 0 ≤ b
    have := h.falls (by positivity) h1 (le_trans (by gcongr) hy.2.le)
    --> this : (P (k * b ^ 2)).w - (P (k * a ^ 2)).w ≤ -1 / 100 * (k * b ^ 2 - k * a ^ 2)
    refine ⟨by gcongr; linarith, le_of_eq ?_⟩
    --> ⊢ s * ((P (k * a ^ 2)).w - 1) / (1 + s) - s * ((P (k * b ^ 2)).w - 1) / (1 + s) = stiffness * (((P (k * a ^ 2)).w + s) / (1 + s) - ((P (k * b ^ 2)).w + s) / (1 + s))
    rw [← hs]; /-> ⊢ s * ((P (k * a ^ 2)).w - 1) / (1 + s) - s * ((P (k * b ^ 2)).w - 1) / (1 + s) = s * (((P (k * a ^ 2)).w + s) / (1 + s) - ((P (k * b ^ 2)).w + s) / (1 + s)) -/ ring
  --> ⊢ 0 < (fun r => k * r ^ 3 * ((P (k * r ^ 2)).u + s / 3) / 2) R
  · have := (h.good _ (Ioo_subset_Icc_self hy)).2.1
    --> this : 0 < (P (k * R ^ 2)).m
    rw [Pt.m, h.hs] at this
    --> this : 0 < (P (k * R ^ 2)).u + s / 3
    positivity
  --> ⊢ 32 * π * (fun r => k * r ^ 3 * ((P (k * r ^ 2)).u + s / 3) / 2) R ^ 2 = …
  · simp only [Pt.m, h.hs]; rw [hk]; /-> ⊢ 32 * (k * (1 + s) / 8) * (k * R ^ 3 * ((P (k * R ^ 2)).u + s / 3) / 2) ^ 2 = (1 + s) * (k * R ^ 2) ^ 3 * ((P (k * R ^ 2)).u + s / 3) ^ 2 -/ ring

/-- The surface is just before `X`, if `w` is just below 1 there. -/
theorem surface {η : ℝ} (hX : 1 / 20 ≤ X) (hη : η ≤ 1 / 10000) (h1 : (P X).w < 1) (h2 : 1 - η ≤ (P X).w) :
    ∃ y ∈ Ioo 0 X, (P y).w = 1 ∧ |X - y| ≤ 2 ^ 26 * η ∧ |(P X).u - (P y).u| ≤ 2 ^ 26 * η ∧
      |(P X).φ - (P y).φ| ≤ 2 ^ 26 * η ∧ |(P X).ψ - (P y).ψ| ≤ 2 ^ 26 * η := by
  have η0 : 0 < η := by linarith
  have le : X - 100 * η ≤ X := by linarith
  obtain ⟨y, hy, hw⟩ := intermediate_value_Icc' le h.star.cw.continuousOn
    (show 1 ∈ Icc (P X).w (P (X - 100 * η)).w from ⟨h1.le, by linarith [h.falls (by linarith) le le_rfl]⟩)
  --> y : ℝ;  hy : y ∈ Icc (X - 100 * η) X;  hw : (fun x => (P x).w) y = 1
  have y0 : 1 / 25 ≤ y := by linarith [hy.1]
  have mem : ∀ z ∈ Ioo y X, z ∈ Ioo 0 X := fun z hz => ⟨by linarith [hz.1], hz.2⟩
  have bd : ∀ z ∈ Ioo y X, |(P z).u| ≤ 10000 ∧ |(P z).w| ≤ 10000 ∧ |(P z).φ| ≤ 10000 ∧ |(P z).ψ| ≤ 10000 ∧ |(P z).L| ≤ 10000 := by
    intro z hz
    --> z : ℝ;  hz : z ∈ Ioo y X
    obtain ⟨-, -, -, -, -, -, -, -, -, -, h1, -⟩ := h.good z (Ioo_subset_Icc_self (mem z hz))
    --> h1 : (P z).u * (P z).u + (P z).w * (P z).w + (P z).φ * (P z).φ + (P z).ψ * (P z).ψ + (P z).L * (P z).L < 100000000
    refine ⟨?_, ?_, ?_, ?_, ?_⟩ <;> refine abs_le_of_sq_le_sq ?_ (by norm_num) <;>
      linarith [sq_nonneg (P z).u, sq_nonneg (P z).w, sq_nonneg (P z).φ, sq_nonneg (P z).ψ, sq_nonneg (P z).L]
  have q : ∀ z ∈ Ioo y X, ∀ a b : ℝ, |a| ≤ 10000 → |b| ≤ 10000 → |(b - 3 * a) / (2 * z)| ≤ 500000 := fun z hz a b ha hb => by
    --> z : ℝ;  hz : z ∈ Ioo y X;  a b : ℝ;  ha : |a| ≤ 10000;  hb : |b| ≤ 10000
    --> ⊢ |(b - 3 * a) / (2 * z)| ≤ 500000
    have : 0 < 2 * z := by linarith [hz.1]
    rw [abs_div, abs_of_pos this, div_le_iff₀ this]
    --> ⊢ |b - 3 * a| ≤ 500000 * (2 * z)
    rw [abs_le] at *
    --> ha : -10000 ≤ a ∧ a ≤ 10000;  hb : -10000 ≤ b ∧ b ≤ 10000
    --> ⊢ -(500000 * (2 * z)) ≤ b - 3 * a ∧ b - 3 * a ≤ 500000 * (2 * z)
    constructor <;> linarith [hz.1, ha.1, ha.2, hb.1, hb.2]
  have fin : 500000 * (X - y) ≤ 2 ^ 26 * η := by linarith [hy.1]
  refine ⟨y, ⟨by linarith, hy.2.lt_of_ne (by rintro rfl; exact h1.ne hw)⟩, hw, ?_, ?_, ?_, ?_⟩
  --> ⊢ |X - y| ≤ 2 ^ 26 * η
  · rw [abs_of_nonneg (sub_nonneg.2 hy.2)]; /-> ⊢ X - y ≤ 2 ^ 26 * η -/ linarith [hy.1]
  --> ⊢ |(P X).u - (P y).u| ≤ 2 ^ 26 * η
  · exact (mvt_abs hy.2 h.star.cu.continuousOn fun z hz => ⟨_, h.star.du z (mem z hz), q z hz _ _ (bd z hz).1 (bd z hz).2.1⟩).trans fin
  --> ⊢ |(P X).φ - (P y).φ| ≤ 2 ^ 26 * η
  · exact (mvt_abs hy.2 h.mode.cu.continuousOn fun z hz =>
      ⟨_, h.mode.du z (mem z hz), q z hz _ _ (bd z hz).2.2.1 (bd z hz).2.2.2.1⟩).trans fin
  --> ⊢ |(P X).ψ - (P y).ψ| ≤ 2 ^ 26 * η
  · exact (mvt_abs hy.2 h.mode.cw.continuousOn fun z hz =>
      ⟨_, h.mode.dw0 z (mem z hz), (bd z hz).2.2.2.2.trans (by norm_num)⟩).trans fin

end Track
end Track

/-! ## Polynomials as sequences, Toom's multiplication, and sums in words -/
noncomputable section Series
open Finset

def cv (f g : ℕ → ℝ) (n : ℕ) : ℝ := ∑ k ∈ range (n + 1), f k * g (n - k)

theorem cv_comm (f g : ℕ → ℝ) (n) : cv f g n = cv g f n := by
  unfold cv
  --> ⊢ ∑ k ∈ range (n + 1), f k * g (n - k) = ∑ k ∈ range (n + 1), g k * f (n - k)
  rw [← sum_range_reflect]
  --> ⊢ ∑ j ∈ range (n + 1), f (n + 1 - 1 - j) * g (n - (n + 1 - 1 - j)) = ∑ k ∈ range (n + 1), g k * f (n - k)
  refine sum_congr rfl fun k hk => ?_
  --> k : ℕ;  hk : k ∈ range (n + 1)  ⊢ f (n + 1 - 1 - k) * g (n - (n + 1 - 1 - k)) = g k * f (n - k)
  rw [mem_range] at hk
  --> hk : k < n + 1
  rw [mul_comm]; congr 2; /-> ⊢ n - (n + 1 - 1 - k) = k -/ omega

theorem cv_congr {f g f' g' : ℕ → ℝ} {n} (hf : ∀ k ≤ n, f k = f' k) (hg : ∀ k ≤ n, g k = g' k) : cv f g n = cv f' g' n :=
  sum_congr rfl fun k hk => by rw [hf k (mem_range_succ_iff.1 hk), hg _ (Nat.sub_le _ _)]

theorem sum_extend {f : ℕ → ℝ} {a b : ℕ} (hab : a ≤ b) (h : ∀ k, a ≤ k → k < b → f k = 0) :
    ∑ k ∈ range a, f k = ∑ k ∈ range b, f k :=
  sum_subset (range_subset_range.2 hab) fun k h1 h2 => h k (by simpa using h2) (mem_range.1 h1)

theorem sum_cutoff (f : ℕ → ℝ) {a b : ℕ} (hab : a ≤ b) : ∑ k ∈ range a, f k = ∑ k ∈ range b, if k < a then f k else 0 := by
  rw [← sum_extend hab fun k h _ => if_neg (by omega)]
  --> ⊢ ∑ k ∈ range a, f k = ∑ k ∈ range a, if k < a then f k else 0
  exact sum_congr rfl fun k hk => (if_pos (mem_range.1 hk)).symm

theorem sum_parts (f : ℕ → ℝ) (c : ℕ → ℕ) (h0 : c 0 = 0) (hm : ∀ h, c h ≤ c (h + 1)) (n) :
    ∑ h ∈ range n, ∑ k ∈ range (c (h + 1) - c h), f (c h + k) = ∑ k ∈ range (c n), f k := by
  induction n with
  --> ⊢ ∑ h ∈ range 0, ∑ k ∈ range (c (h + 1) - c h), f (c h + k) = ∑ k ∈ range (c 0), f k
  | zero => simp [h0]
  --> ih : ∑ h ∈ range n, ∑ k ∈ range (c (h + 1) - c h), f (c h + k) = ∑ k ∈ range (c n), f k
  --> ⊢ ∑ h ∈ range (n + 1), ∑ k ∈ range (c (h + 1) - c h), f (c h + k) = ∑ k ∈ range (c (n + 1)), f k
  | succ n ih => rw [sum_range_succ, ih, ← sum_range_add, Nat.add_sub_cancel' (hm n)]

theorem sum_blocks (f : ℕ → ℝ) (l n : ℕ) : ∑ k ∈ range (n * l), f k = ∑ i ∈ range n, ∑ a ∈ range l, f (i * l + a) := by
  induction n with
  | zero => simp
  | succ n ih => rw [sum_range_succ, ← ih, ← sum_range_add, add_one_mul]

theorem sum_diagonals (f : ℕ → ℕ → ℝ) {n a b : ℕ} (ha : n ≤ a) (hb : n ≤ b) :
    ∑ w ∈ range n, ∑ u ∈ range (w + 1), f u (w - u) = ∑ u ∈ range a, ∑ v ∈ range b, if u + v < n then f u v else 0 := by
  rw [sum_range_diag_flip, ← sum_extend ha fun k h _ => sum_eq_zero fun v _ => if_neg (by omega)]
  --> ⊢ ∑ m ∈ range n, ∑ k ∈ range (n - m), f m k = ∑ k ∈ range n, ∑ x ∈ range b, if k + x < n then f k x else 0
  refine sum_congr rfl fun u _ => ?_
  --> u : ℕ;  x✝ : u ∈ range n
  --> ⊢ ∑ k ∈ range (n - u), f u k = ∑ x ∈ range b, if u + x < n then f u x else 0
  rw [sum_cutoff _ (show n - u ≤ b by omega)]
  --> ⊢ (∑ k ∈ range b, if k < n - u then f u k else 0) = ∑ x ∈ range b, if u + x < n then f u x else 0
  simp only [Nat.lt_sub_iff_add_lt']

/-- The product of two numbers that are sums of `K` words. -/
theorem sum_words {f g : ℕ → ℝ} {K : ℕ} (hf : ∀ k, K ≤ k → f k = 0) (hg : ∀ k, K ≤ k → g k = 0) :
    ∑ w ∈ range (2 * K), ∑ u ∈ range (w + 1), f u * g (w - u) = (∑ u ∈ range K, f u) * ∑ u ∈ range K, g u := by
  have le : K ≤ 2 * K := by omega
  rw [sum_diagonals (fun u v => f u * g v) le_rfl le_rfl, sum_extend le fun k h _ => hf k h, sum_extend le fun k h _ => hg k h, sum_mul_sum]
  --> ⊢ (∑ u ∈ range (2 * K), ∑ v ∈ range (2 * K), if u + v < 2 * K then f u * g v else 0) = ∑ i ∈ range (2 * K), ∑ j ∈ range (2 * K), f i * g j
  refine sum_congr rfl fun u _ => sum_congr rfl fun v _ => ite_eq_left_iff.2 fun h => ?_
  --> u : ℕ;  x✝¹ : u ∈ range (2 * K);  v : ℕ;  x✝ : v ∈ range (2 * K);  h : ¬u + v < 2 * K
  --> ⊢ 0 = f u * g v
  rcases (by omega : K ≤ u ∨ K ≤ v) with h | h <;> simp [hf, hg, h]

theorem toom_cv {l : ℕ} {E : ℕ → ℕ → ℝ} {Δ : ℝ} {Φ : ℕ → (ℕ → ℝ) →ₗ[ℝ] ℝ}
    (hΦ : ∀ j < 2 * l, ∀ a < l, ∀ b < l, Φ j (fun p => E p a * E p b) = if a + b = j then Δ else 0)
    (f g : ℕ → ℝ) (m : ℕ) {j : ℕ} (hj : j < l) :
    let S := fun m p => cv (fun i => ∑ a ∈ range l, E p a * f (i * l + a)) (fun i => ∑ a ∈ range l, E p a * g (i * l + a)) m
    Δ * cv f g (m * l + j) = Φ j (S m) + if m = 0 then 0 else Φ (j + l) (S (m - 1)) := by
  intro S
  --> S : ℕ → ℕ → ℝ  ⊢ Δ * cv f g (m * l + j) = (Φ j) (S m) + if m = 0 then 0 else (Φ (j + l)) (S (m - 1))
  have key : ∀ m, ∀ j < 2 * l, Φ j (S m) = ∑ i ∈ range (m + 1), ∑ a ∈ range l,
      if a ≤ j ∧ j < a + l then Δ * (f (i * l + a) * g ((m - i) * l + (j - a))) else 0 := by
    intro m j hj
    --> hj✝ : j✝ < l;  hj : j < 2 * l
    have : S m = ∑ i ∈ range (m + 1), ∑ a ∈ range l, ∑ b ∈ range l, (f (i * l + a) * g ((m - i) * l + b)) • fun p => E p a * E p b := by
      ext p
      --> p : ℕ  ⊢ S m p = (∑ i ∈ range (m + 1), …) p
      simp only [S, cv, sum_mul_sum, Finset.sum_apply, Pi.smul_apply, smul_eq_mul]
      --> ⊢ ∑ x ∈ range (m + 1), ∑ i ∈ range l, ∑ j ∈ range l, E p i * f (x * l + i) * (E p j * g ((m - x) * l + j)) = ∑ x ∈ range (m + 1), ∑ x_1 ∈ range l, ∑ x_2 ∈ range l, f (x * l + x_1) * g ((m - x) * l + x_2) * (E p x_1 * E p x_2)
      exact sum_congr rfl fun _ _ => sum_congr rfl fun _ _ => sum_congr rfl fun _ _ => by ring
    simp only [this, map_sum, map_smul, smul_eq_mul]
    --> ⊢ (∑ x ∈ range (m + 1), ∑ x_1 ∈ range l, ∑ x_2 ∈ range l, f (x * l + x_1) * g ((m - x) * l + x_2) * (Φ j) fun p => E p x_1 * E p x_2) = …
    refine sum_congr rfl fun i _ => sum_congr rfl fun a ha => ?_
    --> i : ℕ;  x✝ : i ∈ range (m + 1);  a : ℕ;  ha : a ∈ range l
    --> ⊢ (∑ x ∈ range l, f (i * l + a) * g ((m - i) * l + x) * (Φ j) fun p => E p a * E p x) = …
    rw [mem_range] at ha
    --> ha : a < l
    split_ifs with h
    --> h : a ≤ j ∧ j < a + l
    --> ⊢ (∑ x ∈ range l, f (i * l + a) * g ((m - i) * l + x) * (Φ j) fun p => E p a * E p x) = Δ * (f (i * l + a) * g ((m - i) * l + (j - a)))
    · rw [sum_eq_single_of_mem (j - a) (mem_range.2 (by omega)), hΦ j hj a ha _ (by omega), if_pos (by omega), mul_comm]
      --> ⊢ ∀ b ∈ range l, b ≠ j - a → (f (i * l + a) * g ((m - i) * l + b) * (Φ j) fun p => E p a * E p b) = 0
      intro b hb hne
      --> b : ℕ;  hb : b ∈ range l;  hne : b ≠ j - a
      rw [hΦ j hj a ha b (mem_range.1 hb), if_neg (by omega), mul_zero]
    --> h : ¬(a ≤ j ∧ j < a + l)
    --> ⊢ (∑ x ∈ range l, f (i * l + a) * g ((m - i) * l + x) * (Φ j) fun p => E p a * E p x) = 0
    · refine sum_eq_zero fun b hb => ?_
      --> b : ℕ;  hb : b ∈ range l  ⊢ (f (i * l + a) * g ((m - i) * l + b) * (Φ j) fun p => E p a * E p b) = 0
      rw [mem_range] at hb
      --> hb : b < l
      rw [hΦ j hj a ha b hb, if_neg (by omega), mul_zero]
  have second : (if m = 0 then 0 else Φ (j + l) (S (m - 1))) = ∑ i ∈ range m, ∑ a ∈ range l,
      if a ≤ j + l ∧ j + l < a + l then Δ * (f (i * l + a) * g ((m - 1 - i) * l + (j + l - a))) else 0 := by
    cases m with
    --> ⊢ (if 0 = 0 then 0 else (Φ (j + l)) (S (0 - 1))) = ∑ i ∈ range 0, ∑ a ∈ range l, if a ≤ j + l ∧ j + l < a + l then Δ * (f (i * l + a) * g ((0 - 1 - i) * l + (j + l - a))) else 0
    | zero => simp
    --> ⊢ (if m + 1 = 0 then 0 else (Φ (j + l)) (S (m + 1 - 1))) = ∑ i ∈ range (m + 1), ∑ a ∈ range l, if a ≤ j + l ∧ j + l < a + l then Δ * (f (i * l + a) * g ((m + 1 - 1 - i) * l + (j + l - a))) else 0
    | succ m => rw [if_neg (by omega), key _ _ (by omega)]; /-> ⊢ (∑ i ∈ range (m + 1 - 1 + 1), …) = ∑ i ∈ range (m + 1), ∑ a ∈ range l, if a ≤ j + l ∧ j + l < a + l then Δ * (f (i * l + a) * g ((m + 1 - 1 - i) * l + (j + l - a))) else 0 -/ rfl
  rw [second, key m j (by omega), cv, sum_cutoff _ (show m * l + j + 1 ≤ (m + 1) * l by rw [add_one_mul]; omega), sum_blocks,
    sum_cutoff _ (Nat.le_succ m), mul_sum, ← sum_add_distrib]
  --> ⊢ (∑ i ∈ range (m + 1), Δ * ∑ a ∈ range l, if i * l + a < m * l + j + 1 then f (i * l + a) * g (m * l + j - (i * l + a)) else 0) = ∑ x ∈ range (m + 1), ((∑ a ∈ range l, if a ≤ j ∧ j < a + l then Δ * (f (x * l + a) * g ((m - x) * l + (j - a))) else 0) + if x < m then ∑ a ∈ range l, if a ≤ j + l ∧ j + l < a + l then Δ * (f (x * l + a) * g ((m - 1 - x) * l + (j + l - a))) else 0 else 0)
  refine sum_congr rfl fun i hi => ?_
  --> i : ℕ;  hi : i ∈ range (m + 1)
  --> ⊢ (Δ * …) = (∑ a ∈ range l, if a ≤ j ∧ j < a + l then Δ * (f (i * l + a) * g ((m - i) * l + (j - a))) else 0) + if i < m then ∑ a ∈ range l, if a ≤ j + l ∧ j + l < a + l then Δ * (f (i * l + a) * g ((m - 1 - i) * l + (j + l - a))) else 0 else 0
  rcases (mem_range_succ_iff.1 hi).eq_or_lt with rfl | hi
  --> second : (if i = 0 then 0 else (Φ (j + l)) (S (i - 1))) = ∑ i_1 ∈ range i, ∑ a ∈ range l, if a ≤ j + l ∧ j + l < a + l then Δ * (f (i_1 * l + a) * g ((i - 1 - i_1) * l + (j + l - a))) else 0
  --> hi : i ∈ range (i + 1)
  --> ⊢ (Δ * ∑ a ∈ range l, if i * l + a < i * l + j + 1 then f (i * l + a) * g (i * l + j - (i * l + a)) else 0) = (∑ a ∈ range l, if a ≤ j ∧ j < a + l then Δ * (f (i * l + a) * g ((i - i) * l + (j - a))) else 0) + if i < i then ∑ a ∈ range l, if a ≤ j + l ∧ j + l < a + l then Δ * (f (i * l + a) * g ((i - 1 - i) * l + (j + l - a))) else 0 else 0
  · rw [if_neg (lt_irrefl _), add_zero, mul_sum]
    --> ⊢ (∑ i_1 ∈ range l, Δ * if i * l + i_1 < i * l + j + 1 then f (i * l + i_1) * g (i * l + j - (i * l + i_1)) else 0) = ∑ a ∈ range l, …
    refine sum_congr rfl fun a ha => ?_
    --> a : ℕ;  ha : a ∈ range l
    --> ⊢ (Δ * if i * l + a < i * l + j + 1 then f (i * l + a) * g (i * l + j - (i * l + a)) else 0) = …
    by_cases h : a ≤ j
    --> h : a ≤ j
    · rw [if_pos (by omega), if_pos (by omega)]; congr 3; simp; /-> ⊢ i * l + j - (i * l + a) = j - a -/ omega
    --> h : ¬a ≤ j
    · rw [if_neg (by omega), if_neg (by omega), mul_zero]
  --> hi : i < m
  · rw [if_pos hi, mul_sum, ← sum_add_distrib]
    --> ⊢ (∑ i_1 ∈ range l, Δ * if i * l + i_1 < m * l + j + 1 then f (i * l + i_1) * g (m * l + j - (i * l + i_1)) else 0) = ∑ x ∈ range l, ((if x ≤ j ∧ j < x + l then Δ * (f (i * l + x) * g ((m - i) * l + (j - x))) else 0) + if x ≤ j + l ∧ j + l < x + l then Δ * (f (i * l + x) * g ((m - 1 - i) * l + (j + l - x))) else 0)
    refine sum_congr rfl fun a ha => ?_
    --> a : ℕ;  ha : a ∈ range l
    --> ⊢ (Δ * if i * l + a < m * l + j + 1 then f (i * l + a) * g (m * l + j - (i * l + a)) else 0) = (if a ≤ j ∧ j < a + l then Δ * (f (i * l + a) * g ((m - i) * l + (j - a))) else 0) + if a ≤ j + l ∧ j + l < a + l then Δ * (f (i * l + a) * g ((m - 1 - i) * l + (j + l - a))) else 0
    rw [mem_range] at ha
    --> ha : a < l
    obtain ⟨d, rfl⟩ := Nat.exists_eq_add_of_lt hi
    --> d : ℕ
    --> second : (if i + d + 1 = 0 then 0 else (Φ (j + l)) (S (i + d + 1 - 1))) = ∑ i_1 ∈ range (i + d + 1), ∑ a ∈ range l, if a ≤ j + l ∧ j + l < a + l then Δ * (f (i_1 * l + a) * g ((i + d + 1 - 1 - i_1) * l + (j + l - a))) else 0
    --> hi✝ : i ∈ range (i + d + 1 + 1);  hi : i < i + d + 1
    --> ⊢ (Δ * if i * l + a < (i + d + 1) * l + j + 1 then f (i * l + a) * g ((i + d + 1) * l + j - (i * l + a)) else 0) = (if a ≤ j ∧ j < a + l then Δ * (f (i * l + a) * g ((i + d + 1 - i) * l + (j - a))) else 0) + if a ≤ j + l ∧ j + l < a + l then Δ * (f (i * l + a) * g ((i + d + 1 - 1 - i) * l + (j + l - a))) else 0
    rw [show i + d + 1 - i = d + 1 by omega, show i + d + 1 - 1 - i = d by omega]
    --> ⊢ … = (if a ≤ j ∧ j < a + l then Δ * (f (i * l + a) * g ((d + 1) * l + (j - a))) else 0) + if a ≤ j + l ∧ j + l < a + l then Δ * (f (i * l + a) * g (d * l + (j + l - a))) else 0
    simp only [Nat.add_mul, one_mul]
    --> ⊢ (Δ * if i * l + a < i * l + d * l + l + j + 1 then f (i * l + a) * g (i * l + d * l + l + j - (i * l + a)) else 0) = (if a ≤ j ∧ j < a + l then Δ * (f (i * l + a) * g (d * l + l + (j - a))) else 0) + …
    rw [if_pos (by omega)]
    --> ⊢ Δ * (f (i * l + a) * …) = …
    by_cases h : a ≤ j
    --> h : a ≤ j
    · rw [if_pos (by omega), if_neg (by omega), add_zero]; congr 3; /-> ⊢ i * l + d * l + l + j - (i * l + a) = d * l + l + (j - a) -/ omega
    --> h : ¬a ≤ j
    · rw [if_neg (by omega), if_pos (by omega), zero_add]; congr 3; /-> ⊢ i * l + d * l + l + j - (i * l + a) = d * l + (j + l - a) -/ omega

/-- Row `r` of half the square of a series whose rows are `A u`. -/
def hsq (c r : ℕ) (A : ℕ → ℕ → ℝ) (n : ℕ) : ℝ := ∑ u ∈ range c, (if 2 * u = r then 0.5 else 1) * cv (A u) (A (r - u)) n

theorem hsq_congr {c r n : ℕ} {A B : ℕ → ℕ → ℝ} (h : ∀ u < c, ∀ k ≤ n, A u k = B u k ∧ A (r - u) k = B (r - u) k) :
    hsq c r A n = hsq c r B n :=
  sum_congr rfl fun u hu => by rw [cv_congr (fun k hk => (h u (mem_range.1 hu) k hk).1) fun k hk => (h u (mem_range.1 hu) k hk).2]

/-- The evaluations of all blocks, except the first of the first row. -/
def evalBlocks (l : ℕ) (E : ℕ → ℝ) (A : ℕ → ℕ → ℝ) (u i : ℕ) : ℝ :=
  if u = 0 ∧ i = 0 then 0 else ∑ a ∈ range l, E a * A u (i * l + a)

theorem toom_hsq {l : ℕ} {E : ℕ → ℕ → ℝ} {Δ : ℝ} {Φ : ℕ → (ℕ → ℝ) →ₗ[ℝ] ℝ} (hl : 0 < l)
    (hΦ : ∀ j < 2 * l, ∀ a < l, ∀ b < l, Φ j (fun p => E p a * E p b) = if a + b = j then Δ else 0)
    {c r : ℕ} (hc : 0 < c) (hcr : c ≤ max r 1) (A : ℕ → ℕ → ℝ) (n : ℕ) :
    hsq c r A n * Δ = Φ (n % l) (fun p => hsq c r (evalBlocks l (E p) A) (n / l)) +
      (if n / l = 0 then 0 else Φ (n % l + l) fun p => hsq c r (evalBlocks l (E p) A) (n / l - 1)) +
      Δ * ∑ k ∈ range l, if k ≤ n then (if r = 0 ∧ n - k < l then 0.5 else 1) * (A 0 k * A r (n - k)) else 0 := by
  let B : ℕ → ℕ → ℝ := fun u k => if u = 0 ∧ k < l then 0 else A u k
  let H : ℕ → ℝ := fun k => if k < l then A 0 k else 0
  have e1 : ∀ p, evalBlocks l (E p) A = fun u i => ∑ a ∈ range l, E p a * B u (i * l + a) := fun p => by
    --> p : ℕ  ⊢ evalBlocks l (E p) A = fun u i => ∑ a ∈ range l, E p a * B u (i * l + a)
    ext u i
    --> u i : ℕ  ⊢ evalBlocks l (E p) A u i = ∑ a ∈ range l, E p a * B u (i * l + a)
    unfold evalBlocks
    --> ⊢ (if u = 0 ∧ i = 0 then 0 else ∑ a ∈ range l, E p a * A u (i * l + a)) = ∑ a ∈ range l, E p a * B u (i * l + a)
    split_ifs with h
    --> h : u = 0 ∧ i = 0  ⊢ 0 = ∑ a ∈ range l, E p a * B u (i * l + a)
    · exact (sum_eq_zero fun a ha => by simp [B, h.1, h.2, mem_range.1 ha]).symm
    --> h : ¬(u = 0 ∧ i = 0)
    --> ⊢ ∑ a ∈ range l, E p a * A u (i * l + a) = ∑ a ∈ range l, E p a * B u (i * l + a)
    · refine sum_congr rfl fun a _ => ?_
      --> a : ℕ;  x✝ : a ∈ range l  ⊢ E p a * A u (i * l + a) = E p a * B u (i * l + a)
      simp only [B]
      --> ⊢ E p a * A u (i * l + a) = E p a * if u = 0 ∧ i * l + a < l then 0 else A u (i * l + a)
      rw [if_neg fun h' => h ⟨h'.1, by by_contra h0; have := Nat.le_mul_of_pos_left l (Nat.pos_of_ne_zero h0); /-> h' : u = 0 ∧ i * l + a < l;  h0 : ¬i = 0;  this : l ≤ i * l  ⊢ False -/ omega⟩]
  have e2 : (∑ k ∈ range l, if k ≤ n then (if r = 0 ∧ n - k < l then 0.5 else 1) * (A 0 k * A r (n - k)) else 0) =
      (cv H (A r) n + cv H (B r) n) / 2 := by
    rw [cv, cv, ← sum_add_distrib, sum_div, sum_cutoff _ (Nat.le_add_right l (n + 1)), sum_cutoff _ (Nat.le_add_left (n + 1) l)]
    --> ⊢ (∑ k ∈ range (l + (n + 1)), if k < l then … else 0) = ∑ k ∈ range (l + (n + 1)), if k < n + 1 then (H k * A r (n - k) + H k * B r (n - k)) / 2 else 0
    refine sum_congr rfl fun k _ => ?_
    --> k : ℕ;  x✝ : k ∈ range (l + (n + 1))  ⊢ (if k < l then … else 0) = …
    simp only [H, B, Nat.lt_succ_iff]
    --> ⊢ … = if k ≤ n then ((if k < l then A 0 k else 0) * A r (n - k) + (if k < l then A 0 k else 0) * if r = 0 ∧ n - k < l then 0 else A r (n - k)) / 2 else 0
    split_ifs <;> ring
  have e3 : ∀ g, cv (A 0) g n = cv (B 0) g n + cv H g n := fun g => by
    --> g : ℕ → ℝ  ⊢ cv (A 0) g n = cv (B 0) g n + cv H g n
    rw [cv, cv, cv, ← sum_add_distrib]
    --> ⊢ ∑ k ∈ range (n + 1), A 0 k * g (n - k) = ∑ x ∈ range (n + 1), (B 0 x * g (n - x) + H x * g (n - x))
    refine sum_congr rfl fun k _ => ?_
    --> k : ℕ;  x✝ : k ∈ range (n + 1)  ⊢ A 0 k * g (n - k) = B 0 k * g (n - k) + H k * g (n - k)
    by_cases h : k < l <;> simp [B, H, h]
  have e4 : hsq c r A n = hsq c r B n + (cv H (A r) n + cv H (B r) n) / 2 := by
    obtain ⟨c, rfl⟩ := Nat.exists_eq_add_one_of_ne_zero hc.ne'
    --> hc : 0 < c + 1;  hcr : c + 1 ≤ max r 1
    --> ⊢ hsq (c + 1) r A n = hsq (c + 1) r B n + (cv H (A r) n + cv H (B r) n) / 2
    have same : ∀ u ≠ 0, B u = A u := fun u hu => by simp [B, hu]
    rw [hsq, hsq, sum_range_succ', sum_range_succ', add_assoc]
    --> ⊢ ∑ k ∈ range c, (if 2 * (k + 1) = r then 0.5 else 1) * cv (A (k + 1)) (A (r - (k + 1))) n + (if 2 * 0 = r then 0.5 else 1) * cv (A 0) (A (r - 0)) n = ∑ k ∈ range c, (if 2 * (k + 1) = r then 0.5 else 1) * cv (B (k + 1)) (B (r - (k + 1))) n + ((if 2 * 0 = r then 0.5 else 1) * cv (B 0) (B (r - 0)) n + (cv H (A r) n + cv H (B r) n) / 2)
    congr 1
    --> ⊢ ∑ k ∈ range c, (if 2 * (k + 1) = r then 0.5 else 1) * cv (A (k + 1)) (A (r - (k + 1))) n = ∑ k ∈ range c, (if 2 * (k + 1) = r then 0.5 else 1) * cv (B (k + 1)) (B (r - (k + 1))) n
    · exact sum_congr rfl fun u hu => by rw [mem_range] at hu; /-> u : ℕ;  hu : u < c  ⊢ (if 2 * (u + 1) = r then 0.5 else 1) * cv (A (u + 1)) (A (r - (u + 1))) n = (if 2 * (u + 1) = r then 0.5 else 1) * cv (B (u + 1)) (B (r - (u + 1))) n -/ rw [same _ (by omega), same _ (by omega)]
    --> ⊢ … = … + (cv H (A r) n + cv H (B r) n) / 2
    · rw [e3, Nat.sub_zero]
      --> ⊢ (if 2 * 0 = r then 0.5 else 1) * (cv (B 0) (A r) n + cv H (A r) n) = (if 2 * 0 = r then 0.5 else 1) * cv (B 0) (B r) n + (cv H (A r) n + cv H (B r) n) / 2
      split_ifs with h
      --> h : 2 * 0 = r
      --> ⊢ 0.5 * (cv (B 0) (A r) n + cv H (A r) n) = 0.5 * cv (B 0) (B r) n + (cv H (A r) n + cv H (B r) n) / 2
      · subst h; rw [cv_comm (B 0) (A _), e3 (B 0)]; /-> e2 : (∑ k ∈ range l, if k ≤ n then (if 2 * 0 = 0 ∧ n - k < l then 0.5 else 1) * (A 0 k * A (2 * 0) (n - k)) else 0) = (cv H (A (2 * 0)) n + cv H (B (2 * 0)) n) / 2;  hcr : c + 1 ≤ max (2 * 0) 1  ⊢ 0.5 * (cv (B 0) (B 0) n + cv H (B 0) n + cv H (A (2 * 0)) n) = 0.5 * cv (B 0) (B (2 * 0)) n + (cv H (A (2 * 0)) n + cv H (B (2 * 0)) n) / 2 -/ ring
      --> h : ¬2 * 0 = r
      --> ⊢ 1 * (cv (B 0) (A r) n + cv H (A r) n) = 1 * cv (B 0) (B r) n + (cv H (A r) n + cv H (B r) n) / 2
      · rw [same r (by omega)]; /-> ⊢ 1 * (cv (B 0) (A r) n + cv H (A r) n) = 1 * cv (B 0) (A r) n + (cv H (A r) n + cv H (A r) n) / 2 -/ ring
  have e5 : ∀ j m, Φ j (fun p => hsq c r (evalBlocks l (E p) A) m) = ∑ u ∈ range c, (if 2 * u = r then 0.5 else 1) *
      Φ j fun p => cv (fun i => ∑ a ∈ range l, E p a * B u (i * l + a)) (fun i => ∑ a ∈ range l, E p a * B (r - u) (i * l + a)) m := by
    intro j m
    --> j m : ℕ
    simp only [← smul_eq_mul _ (Φ j _), ← map_smul, ← map_sum]
    --> ⊢ … = (Φ j) (∑ x ∈ range c, (if 2 * x = r then 0.5 else 1) • fun p => cv (fun i => ∑ a ∈ range l, E p a * B x (i * l + a)) (fun i => ∑ a ∈ range l, E p a * B (r - x) (i * l + a)) m)
    congr 1; ext p
    --> p : ℕ  ⊢ hsq c r (evalBlocks l (E p) A) m = … p
    simp only [e1, hsq, Finset.sum_apply, Pi.smul_apply, smul_eq_mul]
  rw [e2, e4, add_mul, mul_comm _ Δ, mul_comm _ Δ, add_left_inj, e5, e5, hsq, mul_sum]
  have t := fun u => toom_cv hΦ (B u) (B (r - u)) (n / l) (Nat.mod_lt n hl)
  --> t : ∀ (u : ℕ), have S := fun m p => cv (fun i => ∑ a ∈ range l, E p a * B u (i * l + a)) (fun i => ∑ a ∈ range l, E p a * B (r - u) (i * l + a)) m; Δ * cv (B u) (B (r - u)) (n / l * l + n % l) = (Φ (n % l)) (S (n / l)) + if n / l = 0 then 0 else (Φ (n % l + l)) (S (n / l - 1))
  --> ⊢ (long)
  simp only [Nat.div_add_mod'] at t
  --> t : ∀ (u : ℕ), Δ * cv (B u) (B (r - u)) n = ((Φ (n % l)) fun p => cv … … (n / l)) + if n / l = 0 then 0 else (Φ (n % l + l)) fun p => cv (fun i => ∑ a ∈ range l, E p a * B u (i * l + a)) (fun i => ∑ a ∈ range l, E p a * B (r - u) (i * l + a)) (n / l - 1)
  --> ⊢ (long)
  simp only [mul_left_comm Δ, t]
  by_cases h : n / l = 0
  --> h : n / l = 0  ⊢ (long)
  · simp only [if_pos h, add_zero]
  --> h : ¬n / l = 0  ⊢ (long)
  · simp only [if_neg h, mul_add, sum_add_distrib]

/-- `f` holds the coefficients of a polynomial of degree at most `d`, whose value at `t` is `F`. -/
structure Pol (f : ℕ → ℝ) (d : ℕ) (t F : ℝ) : Prop where
  zero : ∀ n, d < n → f n = 0
  sum : HasSum (fun n => f n * t ^ n) F

def th (f : ℕ → ℝ) (n : ℕ) : ℝ := n * f n
def ev (f : ℕ → ℝ) (t : ℝ) : ℝ := ∑' n, f n * t ^ n

theorem ev_zero (f : ℕ → ℝ) : ev f 0 = f 0 := by
  rw [ev, tsum_eq_single 0 fun n hn => by simp [hn]]; /-> ⊢ f 0 * 0 ^ 0 = f 0 -/ simp

theorem th_cv (f g : ℕ → ℝ) (n) : th (cv f g) n = cv (th f) g n + cv f (th g) n := by
  simp only [th, cv, mul_sum, ← sum_add_distrib]
  --> ⊢ ∑ i ∈ range (n + 1), ↑n * (f i * g (n - i)) = ∑ x ∈ range (n + 1), (↑x * f x * g (n - x) + f x * (↑(n - x) * g (n - x)))
  exact sum_congr rfl fun k hk => by rw [Nat.cast_sub (mem_range_succ_iff.1 hk)]; /-> k : ℕ;  hk : k ∈ range (n + 1)  ⊢ ↑n * (f k * g (n - k)) = ↑k * f k * g (n - k) + f k * ((↑n - ↑k) * g (n - k)) -/ ring

namespace Pol
variable {f g : ℕ → ℝ} {d e : ℕ} {t F G : ℝ}

theorem finite (h : ∀ n, d < n → f n = 0) (t) : HasSum (fun n => f n * t ^ n) (∑ n ∈ range (d + 1), f n * t ^ n) :=
  hasSum_sum_of_ne_finset_zero fun n hn => by rw [h n (by simpa using hn), zero_mul]
theorem of (h : ∀ n, d < n → f n = 0) (t) : Pol f d t (ev f t) := ⟨h, (finite h t).summable.hasSum⟩
theorem eq (h : Pol f d t F) : ev f t = F := h.sum.tsum_eq
theorem eq_sum (h : Pol f d t F) : F = ∑ n ∈ range (d + 1), f n * t ^ n := h.sum.unique (finite h.zero t)
theorem mono (h : Pol f d t F) (e) (he : d ≤ e := by omega) : Pol f e t F := ⟨fun n hn => h.zero n (by omega), h.sum⟩
theorem theta (h : Pol f d t F) : Pol (th f) d t (ev (th f) t) := of (fun n hn => by simp [th, h.zero n hn]) t
theorem add (h : Pol f d t F) (k : Pol g d t G) : Pol (fun n => f n + g n) d t (F + G) :=
  ⟨fun n hn => by simp [h.zero n hn, k.zero n hn], by simpa only [add_mul] using h.sum.add k.sum⟩
theorem sub (h : Pol f d t F) (k : Pol g d t G) : Pol (fun n => f n - g n) d t (F - G) :=
  ⟨fun n hn => by simp [h.zero n hn, k.zero n hn], by simpa only [sub_mul] using h.sum.sub k.sum⟩
theorem smul (h : Pol f d t F) (c : ℝ) : Pol (fun n => c * f n) d t (c * F) :=
  ⟨fun n hn => by simp [h.zero n hn], by simpa only [mul_assoc] using h.sum.mul_left c⟩
theorem congr (h : Pol f d t F) (k : ∀ n, g n = f n) : Pol g d t F := by rwa [funext k]
theorem mul (h : Pol f d t F) (k : Pol g e t G) : Pol (cv f g) (d + e) t (F * G) := by
  refine ⟨fun n hn => sum_eq_zero fun i _ => ?_, ?_⟩
  --> n : ℕ;  hn : d + e < n;  i : ℕ;  x✝ : i ∈ range (n + 1)  ⊢ f i * g (n - i) = 0
  · rcases (by omega : d < i ∨ e < n - i) with h' | h' <;> simp [h.zero, k.zero, h']
  --> ⊢ HasSum (fun n => cv f g n * t ^ n) (F * G)
  · have := hasSum_sum_range_mul_of_summable_norm h.sum.summable.norm k.sum.summable.norm
    --> this : HasSum (fun n => ∑ k ∈ range (n + 1), f k * t ^ k * (g (n - k) * t ^ (n - k))) ((∑' (n : ℕ), f n * t ^ n) * ∑' (n : ℕ), g n * t ^ n)
    rw [h.sum.tsum_eq, k.sum.tsum_eq] at this
    --> this : HasSum (fun n => ∑ k ∈ range (n + 1), f k * t ^ k * (g (n - k) * t ^ (n - k))) (F * G)
    refine this.congr_fun fun n => ?_
    --> n : ℕ  ⊢ cv f g n * t ^ n = ∑ k ∈ range (n + 1), f k * t ^ k * (g (n - k) * t ^ (n - k))
    rw [cv, sum_mul]
    --> ⊢ ∑ i ∈ range (n + 1), f i * g (n - i) * t ^ n = ∑ k ∈ range (n + 1), f k * t ^ k * (g (n - k) * t ^ (n - k))
    exact sum_congr rfl fun i hi => by rw [← pow_mul_pow_sub t (mem_range_succ_iff.1 hi)]; /-> i : ℕ;  hi : i ∈ range (n + 1)  ⊢ f i * g (n - i) * (t ^ i * t ^ (n - i)) = f i * t ^ i * (g (n - i) * t ^ (n - i)) -/ ring
theorem shift (h : Pol f d t F) (h0 : g 0 = 0) (h1 : ∀ n, g (n + 1) = f n) : Pol g (d + 1) t (t * F) := by
  refine ⟨fun n hn => ?_, (hasSum_nat_add_iff' 1).1 ?_⟩
  --> n : ℕ;  hn : d + 1 < n  ⊢ g n = 0
  · cases n with
    --> hn : d + 1 < 0  ⊢ g 0 = 0
    | zero => exact h0
    --> hn : d + 1 < n + 1  ⊢ g (n + 1) = 0
    | succ n => rw [h1, h.zero n (by omega)]
  --> ⊢ HasSum (fun n => g (n + 1) * t ^ (n + 1)) (t * F - ∑ i ∈ range 1, g i * t ^ i)
  · simp only [sum_range_one, h0, zero_mul, sub_zero, h1]
    --> ⊢ HasSum (fun n => f n * t ^ (n + 1)) (t * F)
    exact (h.sum.mul_left t).congr_fun fun n => by ring
theorem cont (h : Pol f d t F) : Continuous (ev f) := by
  rw [show ev f = _ from funext fun t => (of h.zero t).eq_sum]; /-> ⊢ Continuous fun t => ∑ n ∈ range (d + 1), f n * t ^ n -/ fun_prop
theorem deriv (h : Pol f d t F) (ht : t ≠ 0) : HasDerivAt (ev f) (ev (th f) t / t) t := by
  rw [show ev f = _ from funext fun t => (of h.zero t).eq_sum, h.theta.eq_sum, sum_div]
  --> ⊢ HasDerivAt (fun t => ∑ n ∈ range (d + 1), f n * t ^ n) (∑ i ∈ range (d + 1), th f i * t ^ i / t) t
  refine HasDerivAt.fun_sum fun n _ => ((hasDerivAt_pow n t).const_mul (f n)).congr_deriv ?_
  --> n : ℕ;  x✝ : n ∈ range (d + 1)  ⊢ f n * (↑n * t ^ (n - 1)) = th f n * t ^ n / t
  cases n with
  --> x✝ : 0 ∈ range (d + 1)  ⊢ f 0 * (↑0 * t ^ (0 - 1)) = th f 0 * t ^ 0 / t
  | zero => simp [th]
  --> x✝ : n + 1 ∈ range (d + 1)
  --> ⊢ f (n + 1) * (↑(n + 1) * t ^ (n + 1 - 1)) = th f (n + 1) * t ^ (n + 1) / t
  | succ n => rw [th, Nat.add_sub_cancel]; field_simp; /-> ⊢ f (n + 1) * t ^ n * t = f (n + 1) * t ^ (n + 1) -/ ring
end Pol

/-- A series that starts at `t²`, and whose terms are at most `η` at `t = T`. -/
structure Tiny (T : ℝ) (Z : ℕ) (f : ℕ → ℝ) (η : ℝ) : Prop where
  zero : ∀ n < 2, f n = 0
  le : ∀ n < Z, |f n| * T ^ n ≤ η

namespace Tiny
variable {f g : ℕ → ℝ} {Z : ℕ} {T η θ : ℝ}

theorem add (hT : 0 < T) (h : Tiny T Z f η) (k : Tiny T Z g θ) : Tiny T Z (fun n => f n + g n) (η + θ) :=
  ⟨fun n hn => by simp [h.zero n hn, k.zero n hn], fun n hn => by
    --> ⊢ |f n + g n| * T ^ n ≤ η + θ
    nlinarith [h.le n hn, k.le n hn, abs_add_le (f n) (g n), pow_pos hT n]⟩
theorem theta (hT : 0 < T) (h : Tiny T Z f η) : Tiny T Z (th f) (Z * η) :=
  ⟨fun n hn => by simp [th, h.zero n hn], fun n hn => by
    --> ⊢ |th f n| * T ^ n ≤ ↑Z * η
    rw [th, abs_mul, Nat.abs_cast, mul_assoc]
    --> ⊢ ↑n * (|f n| * T ^ n) ≤ ↑Z * η
    exact mul_le_mul (by exact_mod_cast hn.le) (h.le n hn) (by positivity) (by positivity)⟩
theorem mul (hT : 0 < T) (hT1 : T ≤ 1) (h : Tiny T Z f η) {C : ℝ} (hg : ∀ k, |g k| ≤ C) : Tiny T Z (cv g f) (Z * (C * η)) := by
  refine ⟨fun n hn => sum_eq_zero fun k _ => by rw [h.zero _ (by omega), mul_zero], fun n hn => ?_⟩
  --> n : ℕ;  hn : n < Z  ⊢ |cv g f n| * T ^ n ≤ ↑Z * (C * η)
  have C0 := (abs_nonneg _).trans (hg 0)
  --> C0 : 0 ≤ C
  have η0 : 0 ≤ η := le_trans (by positivity) (h.le n hn)
  calc _ ≤ ∑ k ∈ range (n + 1), |g k * f (n - k)| * T ^ n := by rw [← sum_mul]; gcongr; /-> ⊢ |cv g f n| ≤ ∑ i ∈ range (n + 1), |g i * f (n - i)| -/ exact abs_sum_le_sum_abs _ _
    _ ≤ ∑ k ∈ range (n + 1), C * η := sum_le_sum fun k _ => by
      --> k : ℕ;  x✝ : k ∈ range (n + 1)  ⊢ |g k * f (n - k)| * T ^ n ≤ C * η
      rw [abs_mul, mul_assoc]
      --> ⊢ |g k| * (|f (n - k)| * T ^ n) ≤ C * η
      refine mul_le_mul (hg k) (le_trans ?_ (h.le (n - k) (by omega))) (by positivity) C0
      --> ⊢ |f (n - k)| * T ^ n ≤ |f (n - k)| * T ^ (n - k)
      exact mul_le_mul_of_nonneg_left (pow_le_pow_of_le_one hT.le hT1 (by omega)) (abs_nonneg _)
    _ ≤ _ := by rw [sum_const, card_range, nsmul_eq_mul]; gcongr; /-> ⊢ n + 1 ≤ Z -/ exact hn
theorem value (hT : 0 < T) {d : ℕ} (h : Tiny T (d + 1) f η) {t F : ℝ} (ht : t ∈ Set.Icc 0 T) (p : Pol f d t F) :
    |F| ≤ (d + 1 : ℕ) * (η / T ^ 2) * t ^ 2 := by
  have η0 : 0 ≤ η := le_trans (by positivity) (h.le 0 (by omega))
  obtain ⟨t0, t1⟩ := ht
  --> t0 : 0 ≤ t;  t1 : t ≤ T
  rw [p.eq_sum]
  --> ⊢ |∑ n ∈ range (d + 1), f n * t ^ n| ≤ ↑(d + 1) * (η / T ^ 2) * t ^ 2
  refine (abs_sum_le_sum_abs _ _).trans ((sum_le_card_nsmul _ _ (η / T ^ 2 * t ^ 2) fun n hn => ?_).trans (by simp [mul_assoc]))
  --> n : ℕ;  hn : n ∈ range (d + 1)  ⊢ |f n * t ^ n| ≤ η / T ^ 2 * t ^ 2
  rcases lt_or_ge n 2 with h2 | h2
  --> h2 : n < 2
  · rw [h.zero n h2, zero_mul, abs_zero]; /-> ⊢ 0 ≤ η / T ^ 2 * t ^ 2 -/ positivity
  --> h2 : 2 ≤ n
  obtain ⟨n, rfl⟩ := Nat.exists_eq_add_of_le' h2
  --> hn : n + 2 ∈ range (d + 1);  h2 : 2 ≤ n + 2  ⊢ |f (n + 2) * t ^ (n + 2)| ≤ η / T ^ 2 * t ^ 2
  calc _ = |f (n + 2)| * t ^ n * t ^ 2 := by rw [abs_mul, abs_pow, abs_of_nonneg t0]; /-> ⊢ |f (n + 2)| * t ^ (n + 2) = |f (n + 2)| * t ^ n * t ^ 2 -/ ring
    _ ≤ |f (n + 2)| * T ^ n * t ^ 2 := by gcongr
    _ ≤ _ := mul_le_mul_of_nonneg_right ((le_div_iff₀ (by positivity)).2 (by rw [mul_assoc, ← pow_add]; exact h.le _ (mem_range.1 hn))) (by positivity)
end Tiny

/-- Horner's rule in blocks of `m`, with approximate powers `P` and partial sums `h`. -/
theorem horner_blocks {t η B : ℝ} {m N : ℕ} {P h f : ℕ → ℝ} (ht : |t| ≤ 1) (hη : 0 ≤ η) (P0 : P 0 = 1)
    (hP : ∀ j < m, |t * P j - P (j + 1)| ≤ η) (hN : h N = 0)
    (hh : ∀ k < N, |∑ j ∈ range m, f (k * m + j) * P j + h (k + 1) * P m - h k| ≤ η ∧ |h (k + 1)| ≤ B ∧ ∀ j < m, |f (k * m + j)| ≤ B) :
    |∑ n ∈ range (N * m), f n * t ^ n - h 0| ≤ N * (η + (m + 1) * (B * (m * η))) := by
  have e1 : ∀ j ≤ m, |t ^ j - P j| ≤ j * η := by
    intro j
    --> j : ℕ  ⊢ j ≤ m → |t ^ j - P j| ≤ ↑j * η
    induction j with
    --> ⊢ 0 ≤ m → |t ^ 0 - P 0| ≤ ↑0 * η
    | zero => simp [P0]
    | succ j ih =>
      --> ih : j ≤ m → |t ^ j - P j| ≤ ↑j * η  ⊢ j + 1 ≤ m → |t ^ (j + 1) - P (j + 1)| ≤ ↑(j + 1) * η
      intro hj
      --> hj : j + 1 ≤ m
      rw [show t ^ (j + 1) - P (j + 1) = t * (t ^ j - P j) + (t * P j - P (j + 1)) by ring]
      --> ⊢ |t * (t ^ j - P j) + (t * P j - P (j + 1))| ≤ ↑(j + 1) * η
      refine (abs_add_le _ _).trans ?_
      --> ⊢ |t * (t ^ j - P j)| + |t * P j - P (j + 1)| ≤ ↑(j + 1) * η
      rw [abs_mul]; push_cast
      --> ⊢ |t| * |t ^ j - P j| + |t * P j - P (j + 1)| ≤ (↑j + 1) * η
      nlinarith [ih (by omega), hP j hj, abs_nonneg (t ^ j - P j)]
  have e2 : ∀ x, |x| ≤ B → ∀ j ≤ m, |x * (t ^ j - P j)| ≤ B * (m * η) := fun x hx j hj => by
    --> x : ℝ;  hx : |x| ≤ B;  j : ℕ;  hj : j ≤ m  ⊢ |x * (t ^ j - P j)| ≤ B * (↑m * η)
    rw [abs_mul]
    --> ⊢ |x| * |t ^ j - P j| ≤ B * (↑m * η)
    exact mul_le_mul hx ((e1 j hj).trans (by gcongr)) (abs_nonneg _) ((abs_nonneg _).trans hx)
  suffices ∀ k ≤ N, |∑ n ∈ range (k * m), f n * t ^ n + t ^ (k * m) * h k - h 0| ≤ k * (η + (m + 1) * (B * (m * η))) by
    --> this : ∀ k ≤ N, |∑ n ∈ range (k * m), f n * t ^ n + t ^ (k * m) * h k - h 0| ≤ ↑k * (η + (↑m + 1) * (B * (↑m * η)))
    simpa [hN] using this N le_rfl
  intro k
  --> k : ℕ
  --> ⊢ k ≤ N → |∑ n ∈ range (k * m), f n * t ^ n + t ^ (k * m) * h k - h 0| ≤ ↑k * (η + (↑m + 1) * (B * (↑m * η)))
  induction k with
  --> ⊢ 0 ≤ N → |∑ n ∈ range (0 * m), f n * t ^ n + t ^ (0 * m) * h 0 - h 0| ≤ ↑0 * (η + (↑m + 1) * (B * (↑m * η)))
  | zero => simp
  | succ k ih =>
    --> ih : k ≤ N → |∑ n ∈ range (k * m), f n * t ^ n + t ^ (k * m) * h k - h 0| ≤ ↑k * (η + (↑m + 1) * (B * (↑m * η)))
    --> ⊢ k + 1 ≤ N → |∑ n ∈ range ((k + 1) * m), f n * t ^ n + t ^ ((k + 1) * m) * h (k + 1) - h 0| ≤ ↑(k + 1) * (η + (↑m + 1) * (B * (↑m * η)))
    intro hk
    --> hk : k + 1 ≤ N
    obtain ⟨h1, h2, h3⟩ := hh k hk
    --> h1 : |∑ j ∈ range m, f (k * m + j) * P j + h (k + 1) * P m - h k| ≤ η;  h2 : |h (k + 1)| ≤ B
    --> h3 : ∀ j < m, |f (k * m + j)| ≤ B
    have h4 := (abs_sum_le_sum_abs _ (range m)).trans (sum_le_card_nsmul _ _ _ fun j hj => e2 _ (h3 j (mem_range.1 hj)) j (mem_range.1 hj).le)
    --> h4 : |∑ i ∈ range m, f (k * m + i) * (t ^ i - P i)| ≤ #(range m) • (B * (↑m * η))
    have h5 := e2 _ h2 m le_rfl
    --> h5 : |h (k + 1) * (t ^ m - P m)| ≤ B * (↑m * η)
    simp only [mul_sub, sum_sub_distrib, card_range, nsmul_eq_mul] at h4
    --> h4 : |∑ x ∈ range m, f (k * m + x) * t ^ x - ∑ x ∈ range m, f (k * m + x) * P x| ≤ ↑m * (B * (↑m * η))
    have h6 : |t ^ (k * m) * (∑ j ∈ range m, f (k * m + j) * t ^ j + h (k + 1) * t ^ m - h k)| ≤ η + (m + 1) * (B * (m * η)) := by
      rw [abs_mul, abs_pow]
      --> ⊢ |t| ^ (k * m) * |… - h k| ≤ η + (↑m + 1) * (B * (↑m * η))
      refine (mul_le_of_le_one_left (abs_nonneg _) (pow_le_one₀ (abs_nonneg _) ht)).trans ?_
      --> ⊢ |∑ j ∈ range m, f (k * m + j) * t ^ j + h (k + 1) * t ^ m - h k| ≤ η + (↑m + 1) * (B * (↑m * η))
      rw [abs_le] at h1 h4 h5 ⊢
      --> h1 : -η ≤ … ∧ ∑ j ∈ range m, f (k * m + j) * P j + h (k + 1) * P m - h k ≤ η
      --> h5 : -(B * (↑m * η)) ≤ h (k + 1) * (t ^ m - P m) ∧ h (k + 1) * (t ^ m - P m) ≤ B * (↑m * η)
      --> h4 : -(↑m * (B * (↑m * η))) ≤ … ∧ ∑ x ∈ range m, f (k * m + x) * t ^ x - ∑ x ∈ range m, f (k * m + x) * P x ≤ ↑m * (B * (↑m * η))
      --> ⊢ -(η + (↑m + 1) * (B * (↑m * η))) ≤ … ∧ ∑ j ∈ range m, f (k * m + j) * t ^ j + h (k + 1) * t ^ m - h k ≤ η + (↑m + 1) * (B * (↑m * η))
      constructor <;> linarith [h1.1, h1.2, h4.1, h4.2, h5.1, h5.2]
    have h7 : ∑ j ∈ range m, f (k * m + j) * t ^ (k * m + j) = t ^ (k * m) * ∑ j ∈ range m, f (k * m + j) * t ^ j := by
      rw [mul_sum]; /-> ⊢ ∑ j ∈ range m, f (k * m + j) * t ^ (k * m + j) = ∑ i ∈ range m, t ^ (k * m) * (f (k * m + i) * t ^ i) -/ exact sum_congr rfl fun _ _ => by ring
    have ih := ih (by omega)
    --> ih : |∑ n ∈ range (k * m), f n * t ^ n + t ^ (k * m) * h k - h 0| ≤ ↑k * (η + (↑m + 1) * (B * (↑m * η)))
    rw [add_one_mul k, sum_range_add, h7, pow_add]; push_cast
    --> ⊢ |∑ x ∈ range (k * m), f x * t ^ x + t ^ (k * m) * ∑ j ∈ range m, f (k * m + j) * t ^ j + t ^ (k * m) * t ^ m * h (k + 1) - h 0| ≤ (↑k + 1) * (η + (↑m + 1) * (B * (↑m * η)))
    rw [abs_le] at h6 ih ⊢
    --> h6 : -(η + (↑m + 1) * (B * (↑m * η))) ≤ … ∧ t ^ (k * m) * (∑ j ∈ range m, f (k * m + j) * t ^ j + h (k + 1) * t ^ m - h k) ≤ η + (↑m + 1) * (B * (↑m * η))
    --> ih : -(↑k * (η + (↑m + 1) * (B * (↑m * η)))) ≤ … ∧ ∑ n ∈ range (k * m), f n * t ^ n + t ^ (k * m) * h k - h 0 ≤ …
    --> ⊢ -((↑k + 1) * (η + (↑m + 1) * (B * (↑m * η)))) ≤ … ∧ ∑ x ∈ range (k * m), f x * t ^ x + t ^ (k * m) * ∑ j ∈ range m, f (k * m + j) * t ^ j + t ^ (k * m) * t ^ m * h (k + 1) - h 0 ≤ …
    constructor <;> linarith [h6.1, h6.2, ih.1, ih.2]

end Series

/-! ## Fixed-point ball arithmetic in the kernel -/
noncomputable section Ball

structure Ball where
  m : ℤ
  r : ℕ

def Ball.Has (S : ℕ) (b : Ball) (x : ℝ) : Prop := |x * S - b.m| ≤ b.r

/-- These make the kernel evaluate a number before it goes on. -/
def nowN {α : Type} (n : ℕ) (k : ℕ → α) : α := Nat.rec (k 0) (fun m _ => k (Nat.succ m)) n
def nowZ {α : Type} (z : ℤ) (k : ℤ → α) : α :=
  Int.rec (fun n => nowN n fun n => k (Int.ofNat n)) (fun n => nowN n fun n => k (Int.negSucc n)) z
def nowB {α : Type} (b : Ball) (k : Ball → α) : α := nowZ b.m fun m => nowN b.r fun r => k ⟨m, r⟩
@[simp] theorem nowN_eq {α : Type} (n) (k : ℕ → α) : nowN n k = k n := by cases n <;> rfl
@[simp] theorem nowZ_eq {α : Type} (z) (k : ℤ → α) : nowZ z k = k z := by cases z <;> simp only [nowZ, nowN_eq]
@[simp] theorem nowB_eq {α : Type} (b) (k : Ball → α) : nowB b k = k b := by simp [nowB]

namespace Ball
def add (a b : Ball) : Ball := ⟨Int.add a.m b.m, Nat.add a.r b.r⟩
def sub (a b : Ball) : Ball := ⟨Int.sub a.m b.m, Nat.add a.r b.r⟩
def quot (m : ℤ) (r d : ℕ) : Ball := ⟨Int.ediv m (Int.ofNat d), Nat.add (Nat.div r d) 2⟩
def mul (S : ℕ) (a b : Ball) : Ball :=
  quot (Int.mul a.m b.m) (Nat.add (Nat.mul a.m.natAbs b.r) (Nat.mul a.r (Nat.add b.m.natAbs b.r))) S
def pos (b : Ball) : Bool := Int.rec (fun n => Nat.blt b.r n) (fun _ => false) b.m
def inv (S : ℕ) (b : Ball) : Ball := quot (S * S : ℕ) (S * S * b.r / (b.m.natAbs - b.r) + 1) b.m.natAbs
def frac (S : ℕ) (n : ℤ) (d : ℕ) : Ball := quot (n * S) 0 d
def widen (b : Ball) (r : ℕ) : Ball := ⟨b.m, Nat.add b.r r⟩

variable {S : ℕ} {a b : Ball} {x y : ℝ}

theorem div_lt (r : ℕ) {d : ℕ} (hd : 0 < d) : (r : ℝ) ≤ ((r / d : ℕ) + 1) * d := by
  exact_mod_cast (Nat.lt_mul_div_succ r hd).le.trans_eq (mul_comm _ _)

theorem has_quot {m : ℤ} {r d : ℕ} (hd : 0 < d) (h : |x * S * d - m| ≤ r) : (quot m r d).Has S x := by
  show |x * S - ((m / (d : ℤ) : ℤ) : ℝ)| ≤ ((r / d + 2 : ℕ) : ℝ)
  have d0 : (0 : ℝ) < d := by exact_mod_cast hd
  have h1 : ((m / (d : ℤ) : ℤ) : ℝ) * d ≤ m := by exact_mod_cast Int.ediv_mul_le m (by omega)
  have h2 : (m : ℝ) < (((m / (d : ℤ) : ℤ) : ℝ) + 1) * d := by exact_mod_cast Int.lt_ediv_add_one_mul_self m (by omega)
  have h3 := div_lt r hd
  --> h3 : ↑r ≤ (↑(r / d) + 1) * ↑d
  rw [abs_le] at h ⊢
  --> h : -↑r ≤ x * ↑S * ↑d - ↑m ∧ x * ↑S * ↑d - ↑m ≤ ↑r
  --> ⊢ -↑(r / d + 2) ≤ x * ↑S - ↑(m / ↑d) ∧ x * ↑S - ↑(m / ↑d) ≤ ↑(r / d + 2)
  rw [Nat.cast_add, Nat.cast_ofNat]
  --> ⊢ -(↑(r / d) + 2) ≤ x * ↑S - ↑(m / ↑d) ∧ x * ↑S - ↑(m / ↑d) ≤ ↑(r / d) + 2
  constructor <;> refine le_of_mul_le_mul_right ?_ d0 <;> linarith [h.1, h.2]

theorem has_frac (S : ℕ) (n : ℤ) {d : ℕ} (hd : 0 < d) : (frac S n d).Has S (n / d) :=
  has_quot hd (by have : (0 : ℝ) < d := by exact_mod_cast hd
                  --> ⊢ |↑n / ↑d * ↑S * ↑d - ↑(n * ↑S)| ≤ ↑0
                  simp only [Nat.cast_zero, abs_nonpos_iff]; push_cast; field_simp; /-> ⊢ ↑n * ↑S * (1 - 1) = 0 -/ ring)

theorem Has.add (ha : a.Has S x) (hb : b.Has S y) : (a.add b).Has S (x + y) := by
  show |(x + y) * S - ((a.m + b.m : ℤ) : ℝ)| ≤ ((a.r + b.r : ℕ) : ℝ)
  rw [Has, abs_le] at ha hb; push_cast
  --> ha : -↑a.r ≤ x * ↑S - ↑a.m ∧ x * ↑S - ↑a.m ≤ ↑a.r;  hb : -↑b.r ≤ y * ↑S - ↑b.m ∧ y * ↑S - ↑b.m ≤ ↑b.r
  --> ⊢ |(x + y) * ↑S - (↑a.m + ↑b.m)| ≤ ↑a.r + ↑b.r
  exact abs_le.2 ⟨by linarith [ha.1, hb.1], by linarith [ha.2, hb.2]⟩

theorem Has.sub (ha : a.Has S x) (hb : b.Has S y) : (a.sub b).Has S (x - y) := by
  show |(x - y) * S - ((a.m - b.m : ℤ) : ℝ)| ≤ ((a.r + b.r : ℕ) : ℝ)
  rw [Has, abs_le] at ha hb; push_cast
  --> ha : -↑a.r ≤ x * ↑S - ↑a.m ∧ x * ↑S - ↑a.m ≤ ↑a.r;  hb : -↑b.r ≤ y * ↑S - ↑b.m ∧ y * ↑S - ↑b.m ≤ ↑b.r
  --> ⊢ |(x - y) * ↑S - (↑a.m - ↑b.m)| ≤ ↑a.r + ↑b.r
  exact abs_le.2 ⟨by linarith [ha.1, hb.2], by linarith [ha.2, hb.1]⟩

theorem Has.widen (ha : a.Has S x) {r : ℕ} (h : |y - x| * S ≤ r) : (a.widen r).Has S y := by
  show |y * S - a.m| ≤ ((a.r + r : ℕ) : ℝ)
  rw [← Nat.abs_cast S, ← abs_mul, sub_mul] at h
  --> h : |y * ↑S - x * ↑S| ≤ ↑r
  push_cast
  --> ⊢ |y * ↑S - ↑a.m| ≤ ↑a.r + ↑r
  exact (abs_sub_le _ (x * S) _).trans (by unfold Has at ha; /-> ha : |x * ↑S - ↑a.m| ≤ ↑a.r  ⊢ |y * ↑S - x * ↑S| + |x * ↑S - ↑a.m| ≤ ↑a.r + ↑r -/ linarith)

theorem Has.mul [NeZero S] (ha : a.Has S x) (hb : b.Has S y) : (a.mul S b).Has S (x * y) := by
  refine has_quot (NeZero.pos S) ?_
  --> ⊢ |x * y * ↑S * ↑S - ↑(a.m.mul b.m)| ≤ ↑((a.m.natAbs.mul b.r).add (a.r.mul (b.m.natAbs.add b.r)))
  show |x * y * S * S - ((a.m * b.m : ℤ) : ℝ)| ≤ ((a.m.natAbs * b.r + a.r * (b.m.natAbs + b.r) : ℕ) : ℝ)
  unfold Has at ha hb
  --> ha : |x * ↑S - ↑a.m| ≤ ↑a.r;  hb : |y * ↑S - ↑b.m| ≤ ↑b.r
  push_cast [Nat.cast_natAbs]
  --> ⊢ |x * y * ↑S * ↑S - ↑a.m * ↑b.m| ≤ |↑a.m| * ↑b.r + ↑a.r * (|↑b.m| + ↑b.r)
  rw [show x * y * S * S - a.m * b.m = a.m * (y * S - b.m) + (x * S - a.m) * (b.m + (y * S - b.m)) by ring]
  --> ⊢ |↑a.m * (y * ↑S - ↑b.m) + (x * ↑S - ↑a.m) * (↑b.m + (y * ↑S - ↑b.m))| ≤ |↑a.m| * ↑b.r + ↑a.r * (|↑b.m| + ↑b.r)
  refine (abs_add_le _ _).trans ?_
  --> ⊢ |↑a.m * (y * ↑S - ↑b.m)| + |…| ≤ …
  rw [abs_mul, abs_mul]
  --> ⊢ |↑a.m| * |y * ↑S - ↑b.m| + |x * ↑S - ↑a.m| * |↑b.m + (y * ↑S - ↑b.m)| ≤ |↑a.m| * ↑b.r + ↑a.r * (|↑b.m| + ↑b.r)
  gcongr
  --> ⊢ |↑b.m + (y * ↑S - ↑b.m)| ≤ |↑b.m| + ↑b.r
  exact (abs_add_le _ _).trans (by linarith)

theorem pos_iff (h : b.pos = true) : ∃ n : ℕ, b.m = n ∧ b.r < n := by
  obtain ⟨n | n, r⟩ := b
  --> r n : ℕ;  h : { m := Int.ofNat n, r := r }.pos = true
  --> ⊢ ∃ n_1, { m := Int.ofNat n, r := r }.m = ↑n_1 ∧ { m := Int.ofNat n, r := r }.r < n_1
  · exact ⟨n, rfl, Nat.blt_eq.mp h⟩
  --> r n : ℕ;  h : { m := Int.negSucc n, r := r }.pos = true
  --> ⊢ ∃ n_1, { m := Int.negSucc n, r := r }.m = ↑n_1 ∧ { m := Int.negSucc n, r := r }.r < n_1
  · cases h

theorem Has.pos (hb : b.Has S y) (h : b.pos = true) : 0 < y := by
  obtain ⟨n, h1, h2⟩ := pos_iff h
  --> n : ℕ;  h1 : b.m = ↑n;  h2 : b.r < n
  have : (b.r : ℝ) < n := by exact_mod_cast h2
  rw [Has, h1, Int.cast_natCast, abs_le] at hb
  --> hb : -↑b.r ≤ y * ↑S - ↑n ∧ y * ↑S - ↑n ≤ ↑b.r
  exact pos_of_mul_pos_left (by linarith [hb.1]) (Nat.cast_nonneg S)

theorem Has.inv (hb : b.Has S y) (h : b.pos = true) : (b.inv S).Has S y⁻¹ := by
  have y0 := hb.pos h
  --> y0 : 0 < y
  obtain ⟨n, h1, h2⟩ := pos_iff h
  --> n : ℕ;  h1 : b.m = ↑n;  h2 : b.r < n
  rw [Has, h1, Int.cast_natCast] at hb
  --> hb : |y * ↑S - ↑n| ≤ ↑b.r
  rw [Ball.inv, h1, Int.natAbs_natCast]
  --> ⊢ Has S (quot (↑(S * S)) (S * S * b.r / (n - b.r) + 1) n) y⁻¹
  refine has_quot (by omega) ?_
  --> ⊢ |y⁻¹ * ↑S * ↑n - ↑↑(S * S)| ≤ ↑(S * S * b.r / (n - b.r) + 1)
  have h3 := div_lt (S * S * b.r) (Nat.sub_pos_of_lt h2)
  --> h3 : ↑(S * S * b.r) ≤ (↑(S * S * b.r / (n - b.r)) + 1) * ↑(n - b.r)
  generalize S * S * b.r / (n - b.r) = q at *
  --> q : ℕ;  h3 : ↑(S * S * b.r) ≤ (↑q + 1) * ↑(n - b.r)  ⊢ |y⁻¹ * ↑S * ↑n - ↑↑(S * S)| ≤ ↑(q + 1)
  push_cast [Nat.cast_sub h2.le] at h3 ⊢
  --> h3 : ↑S * ↑S * ↑b.r ≤ (↑q + 1) * (↑n - ↑b.r)  ⊢ |y⁻¹ * ↑S * ↑n - ↑S * ↑S| ≤ ↑q + 1
  rcases (Nat.cast_nonneg (α := ℝ) S).eq_or_lt with S0 | S0
  --> S0 : 0 = ↑S
  · rw [← S0]; simp; /-> ⊢ 0 ≤ ↑q + 1 -/ positivity
  --> S0 : 0 < ↑S
  rw [show y⁻¹ * S * n - S * S = S * S * -(y * S - n) / (y * S) by field_simp; ring, abs_div, abs_mul, abs_neg,
    abs_mul_self, abs_of_pos (mul_pos y0 S0), div_le_iff₀ (mul_pos y0 S0)]
  --> ⊢ ↑S * ↑S * |y * ↑S - ↑n| ≤ (↑q + 1) * (y * ↑S)
  refine le_trans (by gcongr) (h3.trans ?_)
  --> ⊢ (↑q + 1) * (↑n - ↑b.r) ≤ (↑q + 1) * (y * ↑S)
  gcongr; /-> ⊢ ↑n - ↑b.r ≤ y * ↑S -/ linarith [(abs_le.1 hb).1]

theorem Has.div [NeZero S] (ha : a.Has S x) (hb : b.Has S y) (h : b.pos = true) : (a.mul S (b.inv S)).Has S (x / y) :=
  div_eq_mul_inv x y ▸ ha.mul (hb.inv h)
end Ball

inductive Ex
  | var (i : ℕ) | zero | one | num (n : ℕ) | add (a b : Ex) | sub (a b : Ex) | mul (a b : Ex) | div (a b : Ex)

inductive Fm
  | lt (a b : Ex) | and (p q : Fm) | or (p q : Fm)

namespace Ex
instance : Add Ex := ⟨add⟩
instance : Sub Ex := ⟨sub⟩
instance : Mul Ex := ⟨mul⟩
instance : Div Ex := ⟨div⟩

def val (X : List ℝ) : Ex → ℝ :=
  Ex.rec (fun i => X.getD i 0) 0 1 (fun n => n) (fun _ _ a b => a + b) (fun _ _ a b => a - b) (fun _ _ a b => a * b) fun _ _ a b => a / b

def both (a b : Option Ball) (f : Ball → Ball → Option Ball) : Option Ball := Option.rec none (fun a => Option.rec none (f a) b) a

theorem both_eq {a b f c} (h : both a b f = some c) : ∃ x y, a = some x ∧ b = some y ∧ f x y = some c := by
  cases a <;> cases b <;> first | exact ⟨_, _, rfl, rfl, h⟩ | cases h

def ball (S : ℕ) (B : List Ball) : Ex → Option Ball :=
  Ex.rec (fun i => nowB (B.getD i ⟨0, 0⟩) some) (some ⟨0, 0⟩) (some ⟨Int.ofNat S, 0⟩) (fun n => nowB ⟨Int.ofNat (n * S), 0⟩ some)
    (fun _ _ a b => both a b fun a b => nowB (a.add b) some) (fun _ _ a b => both a b fun a b => nowB (a.sub b) some)
    (fun _ _ a b => both a b fun a b => nowB (a.mul S b) some)
    fun _ _ a b => both a b fun a b => cond b.pos (nowB (b.inv S) fun i => nowB (a.mul S i) some) none

variable {S : ℕ} [NeZero S] {B : List Ball} {X Y : List ℝ}

theorem ball_has (h : List.Forall₂ (Ball.Has S) B X) (e : Ex) : ∀ {c}, e.ball S B = some c → c.Has S (e.val X) := by
  induction e with
  | var i =>
    --> i : ℕ  ⊢ ∀ {c : Ball}, ball S B (var i) = some c → Ball.Has S c (val X (var i))
    intro c hc
    --> c : Ball;  hc : ball S B (var i) = some c
    cases (nowB_eq _ _).symm.trans hc
    --> hc : ball S B (var i) = some (B.getD i { m := 0, r := 0 })
    --> ⊢ Ball.Has S (B.getD i { m := 0, r := 0 }) (val X (var i))
    clear hc
    induction h generalizing i with
    --> ⊢ Ball.Has S ([].getD i { m := 0, r := 0 }) (val [] (var i))
    | nil => simp [val, Ball.Has]
    --> b✝ : ℝ;  h : Ball.Has S a✝¹ b✝;  a✝ : List.Forall₂ (Ball.Has S) l₁✝ l₂✝
    --> ih : ∀ (i : ℕ), Ball.Has S (l₁✝.getD i { m := 0, r := 0 }) (val l₂✝ (var i))
    --> ⊢ Ball.Has S ((a✝¹ :: l₁✝).getD i { m := 0, r := 0 }) (val (b✝ :: l₂✝) (var i))
    | cons h _ ih => cases i; /-> ⊢ Ball.Has S ((a✝¹ :: l₁✝).getD 0 { m := 0, r := 0 }) (val (b✝ :: l₂✝) (var 0)) -/ exacts [h, ih _]
  --> ⊢ ∀ {c : Ball}, ball S B zero = some c → Ball.Has S c (val X zero)
  | zero => intro c hc; cases hc; /-> ⊢ Ball.Has S { m := 0, r := 0 } (val X zero) -/ simp [val, Ball.Has]
  --> ⊢ ∀ {c : Ball}, ball S B one = some c → Ball.Has S c (val X one)
  | one => intro c hc; cases hc; /-> ⊢ Ball.Has S { m := Int.ofNat S, r := 0 } (val X one) -/ simp [val, Ball.Has]
  --> n : ℕ  ⊢ ∀ {c : Ball}, ball S B (num n) = some c → Ball.Has S c (val X (num n))
  | num n => intro c hc; cases (nowB_eq _ _).symm.trans hc; /-> hc : ball S B (num n) = some { m := Int.ofNat (n * S), r := 0 }  ⊢ Ball.Has S { m := Int.ofNat (n * S), r := 0 } (val X (num n)) -/ simp [val, Ball.Has]
  --> a b : Ex;  ha : ∀ {c : Ball}, ball S B a = some c → Ball.Has S c (val X a)
  --> hb : ∀ {c : Ball}, ball S B b = some c → Ball.Has S c (val X b)
  --> ⊢ ∀ {c : Ball}, ball S B (a.add b) = some c → Ball.Has S c (val X (a.add b))
  | add a b ha hb => intro c hc; obtain ⟨x, y, h1, h2, h3⟩ := both_eq hc; cases (nowB_eq _ _).symm.trans h3; /-> x y : Ball;  hc : ball S B (a.add b) = some (x.add y);  h3 : nowB (x.add y) some = some (x.add y)  ⊢ Ball.Has S (x.add y) (val X (a.add b)) -/ exact (ha h1).add (hb h2)
  --> a b : Ex;  ha : ∀ {c : Ball}, ball S B a = some c → Ball.Has S c (val X a)
  --> hb : ∀ {c : Ball}, ball S B b = some c → Ball.Has S c (val X b)
  --> ⊢ ∀ {c : Ball}, ball S B (a.sub b) = some c → Ball.Has S c (val X (a.sub b))
  | sub a b ha hb => intro c hc; obtain ⟨x, y, h1, h2, h3⟩ := both_eq hc; cases (nowB_eq _ _).symm.trans h3; /-> x y : Ball;  hc : ball S B (a.sub b) = some (x.sub y);  h3 : nowB (x.sub y) some = some (x.sub y)  ⊢ Ball.Has S (x.sub y) (val X (a.sub b)) -/ exact (ha h1).sub (hb h2)
  --> a b : Ex;  ha : ∀ {c : Ball}, ball S B a = some c → Ball.Has S c (val X a)
  --> hb : ∀ {c : Ball}, ball S B b = some c → Ball.Has S c (val X b)
  --> ⊢ ∀ {c : Ball}, ball S B (a.mul b) = some c → Ball.Has S c (val X (a.mul b))
  | mul a b ha hb => intro c hc; obtain ⟨x, y, h1, h2, h3⟩ := both_eq hc; cases (nowB_eq _ _).symm.trans h3; /-> x y : Ball;  hc : ball S B (a.mul b) = some (Ball.mul S x y);  h3 : nowB (Ball.mul S x y) some = some (Ball.mul S x y)  ⊢ Ball.Has S (Ball.mul S x y) (val X (a.mul b)) -/ exact (ha h1).mul (hb h2)
  | div a b ha hb =>
    --> a b : Ex;  ha : ∀ {c : Ball}, ball S B a = some c → Ball.Has S c (val X a)
    --> hb : ∀ {c : Ball}, ball S B b = some c → Ball.Has S c (val X b)
    --> ⊢ ∀ {c : Ball}, ball S B (a.div b) = some c → Ball.Has S c (val X (a.div b))
    intro c hc; obtain ⟨x, y, h1, h2, h3⟩ := both_eq hc
    --> c : Ball;  hc : ball S B (a.div b) = some c;  x y : Ball
    --> h3 : (bif y.pos then nowB (Ball.inv S y) fun i => nowB (Ball.mul S x i) some else none) = some c
    cases hp : y.pos <;> simp only [hp, nowB_eq, cond] at h3 <;> cases h3
    --> hp : y.pos = true;  hc : ball S B (a.div b) = some (Ball.mul S x (Ball.inv S y))
    --> ⊢ Ball.Has S (Ball.mul S x (Ball.inv S y)) (val X (a.div b))
    exact (ha h1).div (hb h2) hp

/-- A ball of difference quotients, when all variables but the first two move by at most 1. -/
def slope (S : ℕ) (B : List Ball) : Ex → Option Ball :=
  Ex.rec (fun i => some ⟨0, if i < 2 then 0 else S⟩) (some ⟨0, 0⟩) (some ⟨0, 0⟩) (fun _ => some ⟨0, 0⟩)
    (fun _ _ a b => both a b fun a b => nowB (a.add b) some) (fun _ _ a b => both a b fun a b => nowB (a.sub b) some)
    (fun u v a b => both a b fun a b => both (u.ball S B) (v.ball S B) fun u v => nowB ((a.mul S v).add (u.mul S b)) some)
    fun u v a b => both a b fun a b => both ((div u v).ball S B) (v.ball S B) fun q v =>
      cond v.pos (nowB (a.sub (q.mul S b)) fun n => nowB (v.inv S) fun i => nowB (n.mul S i) some) none

theorem slope_has (hX : List.Forall₂ (Ball.Has S) B X) (hY : List.Forall₂ (Ball.Has S) B Y) {d : ℝ} (d0 : 0 < d)
    (hd : ∀ i, |X.getD i 0 - Y.getD i 0| ≤ if i < 2 then 0 else d) (e : Ex) :
    ∀ {c}, e.slope S B = some c → c.Has S ((e.val X - e.val Y) / d) := by
  induction e with
  | var i =>
    --> i : ℕ
    --> ⊢ ∀ {c : Ball}, slope S B (var i) = some c → Ball.Has S c ((val X (var i) - val Y (var i)) / d)
    intro c hc; cases hc
    --> ⊢ Ball.Has S { m := 0, r := if i < 2 then 0 else S } ((val X (var i) - val Y (var i)) / d)
    have := hd i
    --> this : |X.getD i 0 - Y.getD i 0| ≤ if i < 2 then 0 else d
    show |(X.getD i 0 - Y.getD i 0) / d * S - (0 : ℤ)| ≤ ((if i < 2 then 0 else S : ℕ) : ℝ)
    rw [Int.cast_zero, sub_zero, abs_mul, abs_div, abs_of_pos d0, Nat.abs_cast]
    --> ⊢ |X.getD i 0 - Y.getD i 0| / d * ↑S ≤ ↑(if i < 2 then 0 else S)
    split_ifs at this ⊢
    --> h✝ : i < 2;  this : |X.getD i 0 - Y.getD i 0| ≤ 0  ⊢ |X.getD i 0 - Y.getD i 0| / d * ↑S ≤ ↑0
    · rw [le_antisymm this (abs_nonneg _)]; /-> ⊢ 0 / d * ↑S ≤ ↑0 -/ simp
    --> h✝ : ¬i < 2;  this : |X.getD i 0 - Y.getD i 0| ≤ d  ⊢ |X.getD i 0 - Y.getD i 0| / d * ↑S ≤ ↑S
    · exact mul_le_of_le_one_left (Nat.cast_nonneg _) ((div_le_one d0).2 this)
  --> ⊢ ∀ {c : Ball}, slope S B zero = some c → Ball.Has S c ((val X zero - val Y zero) / d)
  | zero => intro c hc; cases hc; /-> ⊢ Ball.Has S { m := 0, r := 0 } ((val X zero - val Y zero) / d) -/ simp [val, Ball.Has]
  --> ⊢ ∀ {c : Ball}, slope S B one = some c → Ball.Has S c ((val X one - val Y one) / d)
  | one => intro c hc; cases hc; /-> ⊢ Ball.Has S { m := 0, r := 0 } ((val X one - val Y one) / d) -/ simp [val, Ball.Has]
  --> n : ℕ
  --> ⊢ ∀ {c : Ball}, slope S B (num n) = some c → Ball.Has S c ((val X (num n) - val Y (num n)) / d)
  | num n => intro c hc; cases hc; /-> ⊢ Ball.Has S { m := 0, r := 0 } ((val X (num n) - val Y (num n)) / d) -/ simp [val, Ball.Has]
  | add a b ha hb =>
    --> a b : Ex;  ha : ∀ {c : Ball}, slope S B a = some c → Ball.Has S c ((val X a - val Y a) / d)
    --> hb : ∀ {c : Ball}, slope S B b = some c → Ball.Has S c ((val X b - val Y b) / d)
    --> ⊢ ∀ {c : Ball}, slope S B (a.add b) = some c → Ball.Has S c ((val X (a.add b) - val Y (a.add b)) / d)
    intro c hc; obtain ⟨x, y, h1, h2, h3⟩ := both_eq hc; cases (nowB_eq _ _).symm.trans h3
    --> x y : Ball;  hc : slope S B (a.add b) = some (x.add y);  h3 : nowB (x.add y) some = some (x.add y)
    --> ⊢ Ball.Has S (x.add y) ((val X (a.add b) - val Y (a.add b)) / d)
    convert (ha h1).add (hb h2) using 1; simp only [val]; ring
  | sub a b ha hb =>
    --> a b : Ex;  ha : ∀ {c : Ball}, slope S B a = some c → Ball.Has S c ((val X a - val Y a) / d)
    --> hb : ∀ {c : Ball}, slope S B b = some c → Ball.Has S c ((val X b - val Y b) / d)
    --> ⊢ ∀ {c : Ball}, slope S B (a.sub b) = some c → Ball.Has S c ((val X (a.sub b) - val Y (a.sub b)) / d)
    intro c hc; obtain ⟨x, y, h1, h2, h3⟩ := both_eq hc; cases (nowB_eq _ _).symm.trans h3
    --> x y : Ball;  hc : slope S B (a.sub b) = some (x.sub y);  h3 : nowB (x.sub y) some = some (x.sub y)
    --> ⊢ Ball.Has S (x.sub y) ((val X (a.sub b) - val Y (a.sub b)) / d)
    convert (ha h1).sub (hb h2) using 1; simp only [val]; ring
  | mul a b ha hb =>
    --> a b : Ex;  ha : ∀ {c : Ball}, slope S B a = some c → Ball.Has S c ((val X a - val Y a) / d)
    --> hb : ∀ {c : Ball}, slope S B b = some c → Ball.Has S c ((val X b - val Y b) / d)
    --> ⊢ ∀ {c : Ball}, slope S B (a.mul b) = some c → Ball.Has S c ((val X (a.mul b) - val Y (a.mul b)) / d)
    intro c hc; obtain ⟨x, y, h1, h2, h3⟩ := both_eq hc; obtain ⟨u, v, h4, h5, h6⟩ := both_eq h3
    --> c : Ball;  hc : slope S B (a.mul b) = some c;  x y : Ball
    --> h3 : (both (ball S B a) (ball S B b) fun u v => nowB ((Ball.mul S x v).add (Ball.mul S u y)) some) = some c
    --> u v : Ball;  h4 : ball S B a = some u;  h5 : ball S B b = some v
    --> h6 : nowB ((Ball.mul S x v).add (Ball.mul S u y)) some = some c
    cases (nowB_eq _ _).symm.trans h6
    --> hc : slope S B (a.mul b) = some ((Ball.mul S x v).add (Ball.mul S u y))
    --> h3 : … = some ((Ball.mul S x v).add (Ball.mul S u y))
    --> h6 : nowB ((Ball.mul S x v).add (Ball.mul S u y)) some = some ((Ball.mul S x v).add (Ball.mul S u y))
    --> ⊢ Ball.Has S ((Ball.mul S x v).add (Ball.mul S u y)) ((val X (a.mul b) - val Y (a.mul b)) / d)
    convert ((ha h1).mul (ball_has hX b h5)).add ((ball_has hY a h4).mul (hb h2)) using 1; simp only [val]; ring
  | div a b ha hb =>
    --> a b : Ex;  ha : ∀ {c : Ball}, slope S B a = some c → Ball.Has S c ((val X a - val Y a) / d)
    --> hb : ∀ {c : Ball}, slope S B b = some c → Ball.Has S c ((val X b - val Y b) / d)
    --> ⊢ ∀ {c : Ball}, slope S B (a.div b) = some c → Ball.Has S c ((val X (a.div b) - val Y (a.div b)) / d)
    intro c hc; obtain ⟨x, y, h1, h2, h3⟩ := both_eq hc; obtain ⟨u, v, h4, h5, h6⟩ := both_eq h3
    --> c : Ball;  hc : slope S B (a.div b) = some c;  x y : Ball
    --> h3 : (both (ball S B (a.div b)) (ball S B b) fun q v => bif v.pos then nowB (x.sub (Ball.mul S q y)) fun n => nowB (Ball.inv S v) fun i => nowB (Ball.mul S n i) some else none) = some c
    --> u v : Ball;  h4 : ball S B (a.div b) = some u;  h5 : ball S B b = some v
    --> h6 : (bif v.pos then nowB (x.sub (Ball.mul S u y)) fun n => nowB (Ball.inv S v) fun i => nowB (Ball.mul S n i) some else none) = some c
    cases hp : v.pos <;> simp only [hp, nowB_eq, cond] at h6 <;> cases h6
    --> hp : v.pos = true
    --> hc : slope S B (a.div b) = some (Ball.mul S (x.sub (Ball.mul S u y)) (Ball.inv S v))
    --> h3 : … = some (Ball.mul S (x.sub (Ball.mul S u y)) (Ball.inv S v))
    --> ⊢ Ball.Has S (Ball.mul S (x.sub (Ball.mul S u y)) (Ball.inv S v)) ((val X (a.div b) - val Y (a.div b)) / d)
    have p1 := (ball_has hX b h5).pos hp
    --> p1 : 0 < val X b
    have p2 := (ball_has hY b h5).pos hp
    --> p2 : 0 < val Y b
    convert ((ha h1).sub ((ball_has hY _ h4).mul (hb h2))).div (ball_has hX b h5) hp using 1
    --> ⊢ (val X (a.div b) - val Y (a.div b)) / d = ((val X a - val Y a) / d - val Y (a.div b) * ((val X b - val Y b) / d)) / val X b
    show (a.val X / b.val X - a.val Y / b.val Y) / d = (_ - a.val Y / b.val Y * _) / _
    --> ⊢ (val X a / val X b - val Y a / val Y b) / d = ((val X a - val Y a) / d - val Y a / val Y b * ((val X b - val Y b) / d)) / val X b
    field_simp; /-> ⊢ val X a * val Y b - val X b * val Y a = val Y b * (val X a - val Y a) - val Y a * (val X b - val Y b) -/ ring

def test (o : Option Ball) (f : Ball → Bool) : Bool := Option.rec false f o
theorem test_eq {o f} (h : test o f = true) : ∃ b, o = some b ∧ f b = true := by
  cases o; /-> h : test none f = true  ⊢ ∃ b, none = some b ∧ f b = true -/ exacts [(by cases h), ⟨_, rfl, h⟩]

def lip (S : ℕ) (B : List Ball) (L : ℕ) (e : Ex) : Bool := test (e.slope S B) fun b => Nat.ble (b.m.natAbs + b.r) (L * S)

theorem lip_le (hX : List.Forall₂ (Ball.Has S) B X) (hY : List.Forall₂ (Ball.Has S) B Y) {d : ℝ} (d0 : 0 < d)
    (hd : ∀ i, |X.getD i 0 - Y.getD i 0| ≤ if i < 2 then 0 else d) {L} {e : Ex} (h : e.lip S B L = true) : |e.val X - e.val Y| ≤ L * d := by
  obtain ⟨b, h1, h2⟩ := test_eq h
  --> b : Ball;  h1 : slope S B e = some b;  h2 : (b.m.natAbs + b.r).ble (L * S) = true
  have h3 := (abs_sub_abs_le_abs_sub _ _).trans (slope_has hX hY d0 hd e h1)
  --> h3 : |(val X e - val Y e) / d * ↑S| - |↑b.m| ≤ ↑b.r
  have h4 : ((b.m.natAbs + b.r : ℕ) : ℝ) ≤ (L * S : ℕ) := Nat.cast_le.2 (Nat.le_of_ble_eq_true h2)
  push_cast [Nat.cast_natAbs] at h4
  --> h4 : |↑b.m| + ↑b.r ≤ ↑L * ↑S
  rw [abs_mul, abs_div, abs_of_pos d0, Nat.abs_cast] at h3
  --> h3 : |val X e - val Y e| / d * ↑S - |↑b.m| ≤ ↑b.r
  exact (div_le_iff₀ d0).1 (le_of_mul_le_mul_right (by linarith) (Nat.cast_pos.2 (NeZero.pos S)))
end Ex

def Fm.Holds (X : List ℝ) : Fm → Prop := Fm.rec (fun a b => a.val X < b.val X) (fun _ _ p q => p ∧ q) fun _ _ p q => p ∨ q
def Fm.check (S : ℕ) (B : List Ball) : Fm → Bool :=
  Fm.rec (fun a b => Ex.test ((Ex.sub b a).ball S B) Ball.pos) (fun _ _ p q => p && q) fun _ _ p q => p || q

theorem Fm.sound {S : ℕ} [NeZero S] {B X} (h : List.Forall₂ (Ball.Has S) B X) {p : Fm} : p.check S B = true → p.Holds X := by
  induction p with
  --> a b : Ex  ⊢ check S B (lt a b) = true → Holds X (lt a b)
  | lt a b => intro hp; obtain ⟨c, h1, h2⟩ := Ex.test_eq hp; /-> hp : check S B (lt a b) = true;  c : Ball;  h1 : Ex.ball S B (b.sub a) = some c;  h2 : c.pos = true -/ exact sub_pos.1 ((Ex.ball_has h _ h1).pos h2)
  --> q : Fm;  hp : check S B p = true → Holds X p;  hq : check S B q = true → Holds X q
  --> ⊢ check S B (p.and q) = true → Holds X (p.and q)
  | and p q hp hq => exact fun h => (Bool.and_eq_true_iff.1 h).imp hp hq
  --> q : Fm;  hp : check S B p = true → Holds X p;  hq : check S B q = true → Holds X q
  --> ⊢ check S B (p.or q) = true → Holds X (p.or q)
  | or p q hp hq => exact fun h => (Bool.or_eq_true_iff.1 h).imp hp hq

/-- A polynomial whose coefficients are multiples of `2⁻⁴⁰`. -/
def lval (t : ℝ) : List ℤ → ℝ := List.rec 0 fun c _ y => c / (1099511627776 : ℕ) + t * y

theorem lp_range (t : ℝ) (n : ℕ) (f : ℕ → ℤ) : lval t ((List.range n).map f) = ∑ k ∈ Finset.range n, f k * 0.5 ^ 40 * t ^ k := by
  induction n generalizing f with
  --> ⊢ lval t (List.map f (List.range 0)) = ∑ k ∈ Finset.range 0, ↑(f k) * 0.5 ^ 40 * t ^ k
  | zero => rfl
  | succ n ih =>
    --> ih : ∀ (f : ℕ → ℤ), lval t (List.map f (List.range n)) = ∑ k ∈ Finset.range n, ↑(f k) * 0.5 ^ 40 * t ^ k
    --> ⊢ lval t (List.map f (List.range (n + 1))) = ∑ k ∈ Finset.range (n + 1), ↑(f k) * 0.5 ^ 40 * t ^ k
    rw [List.range_succ_eq_map, List.map_cons, List.map_map, Finset.sum_range_succ']
    --> ⊢ lval t (f 0 :: List.map (f ∘ Nat.succ) (List.range n)) = ∑ k ∈ Finset.range n, ↑(f (k + 1)) * 0.5 ^ 40 * t ^ (k + 1) + ↑(f 0) * 0.5 ^ 40 * t ^ 0
    show _ + t * lval t _ = _
    --> ⊢ ↑(f 0) / ↑1099511627776 + t * lval t (List.map (f ∘ Nat.succ) (List.range n)) = …
    rw [ih, Finset.mul_sum, add_comm]
    --> ⊢ ∑ i ∈ Finset.range n, t * (↑((f ∘ Nat.succ) i) * 0.5 ^ 40 * t ^ i) + ↑(f 0) / ↑1099511627776 = …
    congr 1
    --> ⊢ ∑ i ∈ Finset.range n, t * (↑((f ∘ Nat.succ) i) * 0.5 ^ 40 * t ^ i) = ∑ k ∈ Finset.range n, ↑(f (k + 1)) * 0.5 ^ 40 * t ^ (k + 1)
    · exact Finset.sum_congr rfl fun k _ => by simp only [Function.comp]; /-> k : ℕ;  x✝ : k ∈ Finset.range n  ⊢ t * (↑(f k.succ) * 0.5 ^ 40 * t ^ k) = ↑(f (k + 1)) * 0.5 ^ 40 * t ^ (k + 1) -/ ring
    --> ⊢ ↑(f 0) / ↑1099511627776 = ↑(f 0) * 0.5 ^ 40 * t ^ 0
    · norm_num; /-> ⊢ ↑(f 0) / 1099511627776 = ↑(f 0) * (1 / 1099511627776) -/ ring

def lpStep (S : ℕ) (t : Ball) : List ℤ → (Ball → Ball → Ball × Ball) → Ball × Ball :=
  List.rec (fun k => k ⟨0, 0⟩ ⟨0, 0⟩) fun c _ ih k => ih fun v s =>
    nowB ((Ball.frac S c 1099511627776).add (Ball.mul S ⟨t.m, 0⟩ v)) fun v' => nowB (v.add (t.mul S s)) (k v')
/-- The mean value form on a part `c` of the ball `t`. -/
def lpBall (S : ℕ) (t c : Ball) (l : List ℤ) : Ball :=
  Prod.rec (fun v s => nowB (c.sub ⟨t.m, 0⟩) fun d => nowB (v.add (d.mul S s)) id) (lpStep S t l Prod.mk)

theorem Ball.Has.lval {S : ℕ} [NeZero S] {b c : Ball} {t : ℝ} (h : b.Has S t) (hc : c.Has S t) (l) : (lpBall S b c l).Has S (lval t l) := by
  have S0 : (S : ℝ) ≠ 0 := NeZero.ne _
  have h0 : Ball.Has S ⟨b.m, 0⟩ (b.m / S) := by simp [Ball.Has, S0]
  have h1 := hc.sub h0
  --> h1 : Has S (c.sub { m := b.m, r := 0 }) (t - ↑b.m / ↑S)
  have : ∃ v s σ, (∀ k, lpStep S b l k = k v s) ∧ v.Has S (_root_.lval (b.m / S) l) ∧ s.Has S σ ∧
      _root_.lval t l = _root_.lval (b.m / S) l + (t - b.m / S) * σ := by
    induction l with
    --> ⊢ ∃ v s σ, (∀ (k : Ball → Ball → Ball × Ball), lpStep S b [] k = k v s) ∧ Has S v (_root_.lval (↑b.m / ↑S) []) ∧ Has S s σ ∧ _root_.lval t [] = _root_.lval (↑b.m / ↑S) [] + (t - ↑b.m / ↑S) * σ
    | nil => exact ⟨⟨0, 0⟩, ⟨0, 0⟩, 0, fun _ => rfl, by simp [Ball.Has, _root_.lval]⟩
    | cons c l ih =>
      --> hc : Has S c✝ t;  h1 : Has S (c✝.sub { m := b.m, r := 0 }) (t - ↑b.m / ↑S);  c : ℤ
      --> ih : ∃ v s σ, (∀ (k : Ball → Ball → Ball × Ball), lpStep S b l k = k v s) ∧ Has S v (_root_.lval (↑b.m / ↑S) l) ∧ Has S s σ ∧ _root_.lval t l = _root_.lval (↑b.m / ↑S) l + (t - ↑b.m / ↑S) * σ
      --> ⊢ ∃ v s σ, (∀ (k : Ball → Ball → Ball × Ball), lpStep S b (c :: l) k = k v s) ∧ Has S v (_root_.lval (↑b.m / ↑S) (c :: l)) ∧ Has S s σ ∧ _root_.lval t (c :: l) = _root_.lval (↑b.m / ↑S) (c :: l) + (t - ↑b.m / ↑S) * σ
      obtain ⟨v, s, σ, e, hv, hs, eq⟩ := ih
      --> v s : Ball;  σ : ℝ;  e : ∀ (k : Ball → Ball → Ball × Ball), lpStep S b l k = k v s
      --> hv : Has S v (_root_.lval (↑b.m / ↑S) l);  hs : Has S s σ
      --> eq : _root_.lval t l = _root_.lval (↑b.m / ↑S) l + (t - ↑b.m / ↑S) * σ
      refine ⟨_, _, _, fun k => (e _).trans (by simp only [nowB_eq]), (Ball.has_frac S c (d := 1099511627776) (by norm_num)).add (h0.mul hv),
        hv.add (h.mul hs), ?_⟩
      --> ⊢ _root_.lval t (c :: l) = _root_.lval (↑b.m / ↑S) (c :: l) + (t - ↑b.m / ↑S) * (_root_.lval (↑b.m / ↑S) l + t * σ)
      show _ + t * _root_.lval t l = _ + _ * _root_.lval _ l + _
      --> ⊢ ↑c / ↑1099511627776 + t * _root_.lval t l = ↑c / ↑1099511627776 + ↑b.m / ↑S * _root_.lval (↑b.m / ↑S) l + …
      rw [eq]; /-> ⊢ ↑c / ↑1099511627776 + t * (_root_.lval (↑b.m / ↑S) l + (t - ↑b.m / ↑S) * σ) = … -/ ring
  obtain ⟨v, s, σ, e, hv, hs, eq⟩ := this
  --> v s : Ball;  σ : ℝ;  e : ∀ (k : Ball → Ball → Ball × Ball), lpStep S b l k = k v s
  --> hv : Has S v (_root_.lval (↑b.m / ↑S) l);  hs : Has S s σ
  --> eq : _root_.lval t l = _root_.lval (↑b.m / ↑S) l + (t - ↑b.m / ↑S) * σ
  rw [lpBall, e, eq]
  --> ⊢ Has S (Prod.rec (fun v s => nowB (c.sub { m := b.m, r := 0 }) fun d => nowB (v.add (Ball.mul S d s)) id) (v, s)) (_root_.lval (↑b.m / ↑S) l + (t - ↑b.m / ↑S) * σ)
  simp only [nowB_eq]
  --> ⊢ Has S (id (v.add (Ball.mul S (c.sub { m := b.m, r := 0 }) s))) …
  exact hv.add (h1.mul hs)

/-! ### Machin's formula, by binary splitting -/

def atanTail (z : ℝ) (a : ℕ) : ℝ := ∑' k : ℕ, (-z) ^ k / (2 * (a + k : ℕ) + 1)

theorem atanTail_spec {z : ℝ} (hz : |z| ≤ 1 / 2) (a : ℕ) :
    |atanTail z a| ≤ 2 ∧ atanTail z a = 1 / (2 * a + 1) - z * atanTail z (a + 1) := by
  have b : ∀ k : ℕ, ‖(-z) ^ k / (2 * (a + k : ℕ) + 1)‖ ≤ (1 / 2 : ℝ) ^ k := fun k => by
    --> k : ℕ  ⊢ ‖(-z) ^ k / (2 * ↑(a + k) + 1)‖ ≤ (1 / 2) ^ k
    rw [Real.norm_eq_abs, abs_div, abs_pow, abs_neg]
    --> ⊢ |z| ^ k / |2 * ↑(a + k) + 1| ≤ (1 / 2) ^ k
    exact (div_le_self (by positivity) (le_abs.2 (.inl (le_add_of_nonneg_left (by positivity))))).trans (by gcongr)
  refine ⟨tsum_of_norm_bounded hasSum_geometric_two b, ?_⟩
  --> ⊢ atanTail z a = 1 / (2 * ↑a + 1) - z * atanTail z (a + 1)
  rw [atanTail, (Summable.of_norm_bounded summable_geometric_two b).tsum_eq_zero_add, atanTail, sub_eq_add_neg, ← neg_mul, ← tsum_mul_left]
  --> ⊢ (-z) ^ 0 / (2 * ↑(a + 0) + 1) + ∑' (b : ℕ), (-z) ^ (b + 1) / (2 * ↑(a + (b + 1)) + 1) = 1 / (2 * ↑a + 1) + ∑' (x : ℕ), -z * ((-z) ^ x / (2 * ↑(a + 1 + x) + 1))
  exact congrArg₂ (· + ·) (by simp) (tsum_congr fun k => by push_cast; /-> k : ℕ  ⊢ (-z) ^ (k + 1) / (2 * (↑a + (↑k + 1)) + 1) = -z * ((-z) ^ k / (2 * (↑a + 1 + ↑k) + 1)) -/ ring)

def split (q : ℕ) : ℕ → ℕ → ℤ × ℕ × ℤ :=
  Nat.rec (fun a => nowN (2 * a + 1) fun o => (Int.ofNat q, Nat.mul q o, Int.negOfNat o)) fun d ih a =>
    Prod.rec (fun p₁ x => nowN (a + 2 ^ d) fun a' => Prod.rec (fun p₂ y =>
      nowZ (Int.add (Int.mul p₁ (Int.ofNat y.1)) (Int.mul x.2 p₂)) fun p => nowN (Nat.mul x.1 y.1) fun q =>
        nowZ (Int.mul x.2 y.2) fun r => (p, q, r)) (ih a')) (ih a)

theorem split_spec {q : ℕ} (hq : 0 < q) (hz : |(q : ℝ)⁻¹| ≤ 1 / 2) (d a : ℕ) : 0 < (split q d a).2.1 ∧
    atanTail (q : ℝ)⁻¹ a * (split q d a).2.1 = (split q d a).1 + (split q d a).2.2 * atanTail (q : ℝ)⁻¹ (a + 2 ^ d) := by
  induction d generalizing a with
  | zero =>
    --> ⊢ 0 < (split q 0 a).2.1 ∧ atanTail (↑q)⁻¹ a * ↑(split q 0 a).2.1 = ↑(split q 0 a).1 + ↑(split q 0 a).2.2 * atanTail (↑q)⁻¹ (a + 2 ^ 0)
    rw [show split q 0 a = ((q : ℤ), q * (2 * a + 1), -((2 * a + 1 : ℕ) : ℤ)) by simp only [split, nowN_eq]; rfl, (atanTail_spec hz a).2]
    --> ⊢ 0 < (↑q, q * (2 * a + 1), -↑(2 * a + 1)).2.1 ∧ (1 / (2 * ↑a + 1) - (↑q)⁻¹ * atanTail (↑q)⁻¹ (a + 1)) * ↑(↑q, q * (2 * a + 1), -↑(2 * a + 1)).2.1 = ↑(↑q, q * (2 * a + 1), -↑(2 * a + 1)).1 + ↑(↑q, q * (2 * a + 1), -↑(2 * a + 1)).2.2 * atanTail (↑q)⁻¹ (a + 2 ^ 0)
    have : (0 : ℝ) < q := by exact_mod_cast hq
    refine ⟨by positivity, ?_⟩
    --> ⊢ (1 / (2 * ↑a + 1) - (↑q)⁻¹ * atanTail (↑q)⁻¹ (a + 1)) * ↑(↑q, q * (2 * a + 1), -↑(2 * a + 1)).2.1 = ↑(↑q, q * (2 * a + 1), -↑(2 * a + 1)).1 + ↑(↑q, q * (2 * a + 1), -↑(2 * a + 1)).2.2 * atanTail (↑q)⁻¹ (a + 2 ^ 0)
    push_cast; field_simp; /-> ⊢ ↑q - (2 * ↑a + 1) * atanTail (1 / ↑q) (a + 1) = ↑q + -((2 * ↑a + 1) * atanTail (1 / ↑q) (a + 1)) -/ ring
  | succ d ih =>
    --> ih : ∀ (a : ℕ), 0 < (split q d a).2.1 ∧ atanTail (↑q)⁻¹ a * ↑(split q d a).2.1 = ↑(split q d a).1 + ↑(split q d a).2.2 * atanTail (↑q)⁻¹ (a + 2 ^ d)
    --> ⊢ 0 < (split q (d + 1) a).2.1 ∧ atanTail (↑q)⁻¹ a * ↑(split q (d + 1) a).2.1 = ↑(split q (d + 1) a).1 + ↑(split q (d + 1) a).2.2 * atanTail (↑q)⁻¹ (a + 2 ^ (d + 1))
    have e : split q (d + 1) a = ((split q d a).1 * (split q d (a + 2 ^ d)).2.1 + (split q d a).2.2 * (split q d (a + 2 ^ d)).1,
        (split q d a).2.1 * (split q d (a + 2 ^ d)).2.1, (split q d a).2.2 * (split q d (a + 2 ^ d)).2.2) :=
      by simp only [split, nowN_eq, nowZ_eq]; rfl
    obtain ⟨p1, e1⟩ := ih a
    --> p1 : 0 < (split q d a).2.1
    --> e1 : atanTail (↑q)⁻¹ a * ↑(split q d a).2.1 = ↑(split q d a).1 + ↑(split q d a).2.2 * atanTail (↑q)⁻¹ (a + 2 ^ d)
    obtain ⟨p2, e2⟩ := ih (a + 2 ^ d)
    --> p2 : 0 < (split q d (a + 2 ^ d)).2.1
    --> e2 : atanTail (↑q)⁻¹ (a + 2 ^ d) * ↑(split q d (a + 2 ^ d)).2.1 = ↑(split q d (a + 2 ^ d)).1 + ↑(split q d (a + 2 ^ d)).2.2 * atanTail (↑q)⁻¹ (a + 2 ^ d + 2 ^ d)
    rw [e, show a + 2 ^ (d + 1) = a + 2 ^ d + 2 ^ d by ring]
    refine ⟨Nat.mul_pos p1 p2, ?_⟩
    push_cast
    --> ⊢ atanTail (↑q)⁻¹ a * (↑(split q d a).2.1 * ↑(split q d (a + 2 ^ d)).2.1) = ↑(split q d a).1 * ↑(split q d (a + 2 ^ d)).2.1 + ↑(split q d a).2.2 * ↑(split q d (a + 2 ^ d)).1 + ↑(split q d a).2.2 * ↑(split q d (a + 2 ^ d)).2.2 * atanTail (↑q)⁻¹ (a + 2 ^ d + 2 ^ d)
    linear_combination ((split q d (a + 2 ^ d)).2.1 : ℝ) * e1 + ((split q d a).2.2 : ℝ) * e2

def atanBall (S n d : ℕ) : Ball :=
  Prod.rec (fun p x => Ball.quot (p * S) (x.2.natAbs * 2 * S) (n * x.1)) (split (n * n) d 0)

theorem atanBall_has (S : ℕ) {n : ℕ} (hn : 2 ≤ n) (d) : (atanBall S n d).Has S (Real.arctan (n : ℝ)⁻¹) := by
  have n2 : (2 : ℝ) ≤ n := by exact_mod_cast hn
  have hz : |((n * n : ℕ) : ℝ)⁻¹| ≤ 1 / 2 := by
    rw [abs_of_nonneg (by positivity), one_div]; gcongr; push_cast; /-> ⊢ 2 ≤ ↑n * ↑n -/ nlinarith
  obtain ⟨h1, h2⟩ := split_spec (by positivity) hz d 0
  --> h1 : 0 < (split (n * n) d 0).2.1
  --> h2 : atanTail (↑(n * n))⁻¹ 0 * ↑(split (n * n) d 0).2.1 = ↑(split (n * n) d 0).1 + ↑(split (n * n) d 0).2.2 * atanTail (↑(n * n))⁻¹ (0 + 2 ^ d)
  have e : Real.arctan (n : ℝ)⁻¹ = (n : ℝ)⁻¹ * atanTail ((n * n : ℕ) : ℝ)⁻¹ 0 := by
    rw [← (Real.hasSum_arctan (by rw [Real.norm_of_nonneg (by positivity)]; exact inv_lt_one_of_one_lt₀ (by linarith))).tsum_eq,
      atanTail, ← tsum_mul_left]
    --> ⊢ ∑' (b : ℕ), (-1) ^ b * (↑n)⁻¹ ^ (2 * b + 1) / ↑(2 * b + 1) = ∑' (x : ℕ), (↑n)⁻¹ * ((-(↑(n * n))⁻¹) ^ x / (2 * ↑(0 + x) + 1))
    exact tsum_congr fun k => by rw [neg_pow (_⁻¹)]; push_cast; /-> k : ℕ  ⊢ (-1) ^ k * (↑n)⁻¹ ^ (2 * k + 1) / (2 * ↑k + 1) = (↑n)⁻¹ * ((-1) ^ k * (↑n * ↑n)⁻¹ ^ k / (2 * (0 + ↑k) + 1)) -/ ring
  refine Ball.has_quot (m := (split (n * n) d 0).1 * S) (r := (split (n * n) d 0).2.2.natAbs * 2 * S)
    (d := n * (split (n * n) d 0).2.1) (by positivity) ?_
  --> ⊢ |Real.arctan (↑n)⁻¹ * ↑S * ↑(n * (split (n * n) d 0).2.1) - ↑((split (n * n) d 0).1 * ↑S)| ≤ ↑((split (n * n) d 0).2.2.natAbs * 2 * S)
  have h3 := (atanTail_spec hz (0 + 2 ^ d)).1
  --> h3 : |atanTail (↑(n * n))⁻¹ (0 + 2 ^ d)| ≤ 2
  generalize atanTail _ (0 + 2 ^ d) = τ at h2 h3
  --> τ : ℝ
  --> h2 : atanTail (↑(n * n))⁻¹ 0 * ↑(split (n * n) d 0).2.1 = ↑(split (n * n) d 0).1 + ↑(split (n * n) d 0).2.2 * τ
  --> h3 : |τ| ≤ 2
  generalize atanTail _ 0 = τ₀ at h2 e
  --> τ₀ : ℝ;  h2 : τ₀ * ↑(split (n * n) d 0).2.1 = ↑(split (n * n) d 0).1 + ↑(split (n * n) d 0).2.2 * τ
  --> e : Real.arctan (↑n)⁻¹ = (↑n)⁻¹ * τ₀
  generalize split (n * n) d 0 = x at *
  --> x : ℤ × ℕ × ℤ;  h1 : 0 < x.2.1;  h2 : τ₀ * ↑x.2.1 = ↑x.1 + ↑x.2.2 * τ
  --> ⊢ |Real.arctan (↑n)⁻¹ * ↑S * ↑(n * x.2.1) - ↑(x.1 * ↑S)| ≤ ↑(x.2.2.natAbs * 2 * S)
  calc _ = |x.2.2 * τ * S| := by congr 1; rw [e]; push_cast; field_simp; /-> ⊢ ↑S * (τ₀ * ↑x.2.1 - ↑x.1) = ↑S * ↑x.2.2 * τ -/ linear_combination S * h2
    _ ≤ _ := by rw [abs_mul, abs_mul, Nat.abs_cast]; push_cast [Nat.cast_natAbs]; /-> ⊢ |↑x.2.2| * |τ| * ↑S ≤ |↑x.2.2| * 2 * ↑S -/ gcongr

def piBall (S d₁ d₂ : ℕ) : Ball := nowB (atanBall S 5 d₁) fun a => nowB (atanBall S 239 d₂) fun b =>
  ((Ball.frac S 16 1).mul S a).sub ((Ball.frac S 4 1).mul S b)

theorem piBall_has (S : ℕ) [NeZero S] (d₁ d₂) : (piBall S d₁ d₂).Has S Real.pi := by
  simp only [piBall, nowB_eq]
  --> ⊢ Ball.Has S ((Ball.mul S (Ball.frac S 16 1) (atanBall S 5 d₁)).sub (Ball.mul S (Ball.frac S 4 1) (atanBall S 239 d₂))) Real.pi
  convert ((Ball.has_frac S 16 one_pos).mul (atanBall_has S (n := 5) (by omega) d₁)).sub
    ((Ball.has_frac S 4 one_pos).mul (atanBall_has S (n := 239) (by omega) d₂)) using 1
  --> ⊢ Real.pi = ↑16 / ↑1 * Real.arctan (↑5)⁻¹ - ↑4 / ↑1 * Real.arctan (↑239)⁻¹
  push_cast
  --> ⊢ Real.pi = 16 / 1 * Real.arctan 5⁻¹ - 4 / 1 * Real.arctan 239⁻¹
  linarith [Real.four_mul_arctan_inv_5_sub_arctan_inv_239]

end Ball

/-! ## From polynomials in `t` with tiny residuals to an exact star and zero mode -/
noncomputable section Transport
open Set Filter Topology

/-- The polynomial form of the equation for `y`, where `z` is the star. `ω` is `1/2` if `y` is `z`, and 1 if it is a variation. -/
def resid (lam ka kb Q Y G H G₁ H₁ ω z₀ z₁ z₂ y₀ y₁ y₂ : ℝ) : ℝ :=
  let m₀ := H * (H * H); let m₁ := G * (H * H); let m₂ := G * (G * H); let m₃ := G * (G₁ * H - G * H₁)
  (-4 * (Q * m₀ - lam * (Y * m₀)) - 2 * ka * (Y * m₀)) * y₀ +
  (8 * (Q * m₃ - lam * (Y * m₃)) - 4 * (Q * m₁ - lam * (Y * m₁)) - 4 * ka * (Y * m₁)) * y₁ + 8 * (Q * m₂ - lam * (Y * m₂)) * y₂ +
  ((8 * lam + 2 * ka + 2 * kb) * (Q * m₀) * (ω * (z₀ * y₀)) +
    ((4 * lam + 2 * ka + 4 * kb) * (Q * m₁) - 8 * lam * (Q * m₃)) * (ω * (z₁ * y₀ + z₀ * y₁)) +
    -8 * lam * (Q * m₂) * (ω * (z₂ * y₀ + z₁ * y₁ + (z₁ * y₁ + z₀ * y₂))) + (16 * lam + 8 * kb) * (Q * m₂) * (ω * (z₁ * y₁)))

/-- `x² dw/dx`, up to the factor `lam`. -/
def curv (G H G₁ H₁ z₀ z₁ z₂ : ℝ) : ℝ := 2 * (G * G * H * z₂ + G * (G₁ * H - G * H₁) * z₁) / H ^ 3 - G / H * z₁ - z₀

theorem resid_eq (B : Pt) {lam Q G H G₁ H₁ z₀ z₁ z₂ y₀ y₁ y₂ : ℝ} (s0 : 0 < B.s) (x0 : 0 < B.x) (l0 : 0 < lam) (H0 : 0 < H) (A0 : 0 < B.A)
    (hu : B.u = lam * z₀ / B.x) (hw : B.w = lam * (2 * (G / H * z₁) + z₀) / B.x)
    (hφ : B.φ = lam * y₀ / B.x) (hψ : B.ψ = lam * (2 * (G / H * y₁) + y₀) / B.x) :
    let R := resid lam (lam * (1 + B.s) / B.s) (lam * (1 + B.s)) Q (B.x * B.s * Q / (3 * lam)) G H G₁ H₁
    let e := lam * curv G H G₁ H₁ z₀ z₁ z₂ / B.x ^ 2 - B.F
    R 0.5 z₀ z₁ z₂ z₀ z₁ z₂ = 4 * B.A * B.x ^ 2 * H ^ 3 * Q / lam * e ∧
    R 1 z₀ z₁ z₂ y₀ y₁ y₂ = 4 * B.A * B.x ^ 2 * H ^ 3 * Q / lam * (lam * curv G H G₁ H₁ y₀ y₁ y₂ / B.x ^ 2 - B.L - B.x * B.φ / B.A * e) := by
  have hm : B.m = (1 - B.A) / B.x := by rw [Pt.A]; field_simp; /-> ⊢ B.m * B.x = 1 - (1 - B.m * B.x) -/ ring
  have hz : z₀ = (1 - B.A - B.x * B.s / 3) / lam := by rw [Pt.A, Pt.m, hu]; field_simp; /-> ⊢ z₀ * lam * 3 = 3 - (3 - (z₀ * lam * 3 + B.x * B.s)) - B.x * B.s -/ ring
  simp only [resid, curv, Pt.F, Pt.L, Pt.T, Pt.g, Pt.p, hm, hw, hφ, hψ, hz, show (0.5 : ℝ) = 1 / 2 by norm_num]
  constructor <;> field_simp <;> ring

/-- `g = t df/dt`. -/
structure Th (f g : ℝ → ℝ) : Prop where
  c : Continuous f
  d : ∀ t ≠ 0, HasDerivAt f (g t / t) t

def Pt.Near (d : ℝ) (A B : Pt) : Prop :=
  B.s = A.s ∧ B.x = A.x ∧ |B.u - A.u| ≤ d ∧ |B.w - A.w| ≤ d ∧ |B.φ - A.φ| ≤ d ∧ |B.ψ - A.ψ| ≤ d

def Pt.Safe (L : ℝ) (A : Pt) : Prop := ∀ B, A.Near (1 / 2 ^ 30) B → B.Good ∧
  ∀ C d, A.Near (1 / 2 ^ 30) C → C.Near d B → |B.F - C.F| ≤ L * d ∧ |B.L - C.L| ≤ L * d

def apx (s k χ t P Q H Z₀ Z₁ Y₀ Y₁ : ℝ) : Pt :=
  ⟨s, χ * t * P / Q, k * Q / P * Z₀, k * Q / P * Z₀ + 2 * k * Q * Q / H * Z₁, k * Q / P * Y₀, k * Q / P * Y₀ + 2 * k * Q * Q / H * Y₁⟩

def ChartOk (k χ P Q H : ℝ) (A : Pt) : Prop :=
  0 < P ∧ 0 < Q ∧ 0 < H ∧ k * Q < 1048576 * A.A * χ * P * P * H * H * H ∧ A.x * A.φ < 1000 * A.A

theorem transport {s k χ T L η₀ η₁ : ℝ} {P Q G H P₁ Q₁ G₁ H₁ z₀ z₁ z₂ y₀ y₁ y₂ Z₀ Z₁ Y₀ Y₁ : ℝ → ℝ} {A : ℝ → Pt}
    (hA : ∀ t, A t = apx s k χ t (P t) (Q t) (H t) (Z₀ t) (Z₁ t) (Y₀ t) (Y₁ t))
    (s0 : 0 < s) (k0 : 0 < k) (χ0 : 0 < χ) (T0 : 0 < T) (L0 : 0 < L)
    (η0 : 0 ≤ η₀) (η01 : 2 ^ 171 * η₀ ≤ η₁) (η1 : 2 ^ 160 * (2 ^ 131 * η₁) ≤ 1 / 2 ^ 30)
    (tP : Th P P₁) (tQ : Th Q Q₁) (tG : Th G G₁) (tH : Th H H₁) (eG : ∀ t, G t = P t * Q t)
    (eH : ∀ t, H t = P t * Q t + P₁ t * Q t - P t * Q₁ t) (p₁ : P₁ 0 = 0) (q₁ : Q₁ 0 = 0)
    (hz : Th z₀ z₁ ∧ Th z₁ z₂ ∧ Continuous Z₀ ∧ Continuous Z₁ ∧ Z₁ 0 = Z₀ 0 ∧ ∀ t, z₀ t = t * Z₀ t ∧ z₁ t = t * Z₁ t)
    (hy : Th y₀ y₁ ∧ Th y₁ y₂ ∧ Continuous Y₀ ∧ Continuous Y₁ ∧ Y₁ 0 = Y₀ 0 ∧ ∀ t, y₀ t = t * Y₀ t ∧ y₁ t = t * Y₁ t)
    (grid : ∀ t ∈ Icc 0 T, ChartOk k χ (P t) (Q t) (H t) (A t) ∧ (A t).Safe L)
    (X0 : 1 / 20 ≤ (A T).x) (X1 : (A T).x ≤ 1) (LX : L * (A T).x ≤ 50)
    (res : ∀ t ∈ Icc 0 T,
      let R := resid (k * χ) (k * χ * (1 + s) / s) (k * χ * (1 + s)) (Q t) (t * (s / (3 * k) * P t)) (G t) (H t) (G₁ t) (H₁ t)
      |R 0.5 (z₀ t) (z₁ t) (z₂ t) (z₀ t) (z₁ t) (z₂ t)| ≤ 2 ^ 112 * η₀ * t ^ 2 ∧
      |R 1 (z₀ t) (z₁ t) (z₂ t) (y₀ t) (y₁ t) (y₂ t)| ≤ 2 ^ 112 * η₁ * t ^ 2) :
    ∃ E, Track s (A T).x E ∧ |(E (A T).x).u - (A T).u| ≤ 2 ^ 160 * (2 ^ 130 * η₀) ∧ |(E (A T).x).w - (A T).w| ≤ 2 ^ 160 * (2 ^ 130 * η₀) ∧
      |(E (A T).x).φ - (A T).φ| ≤ 2 ^ 160 * (2 ^ 131 * η₁) ∧ |(E (A T).x).ψ - (A T).ψ| ≤ 2 ^ 160 * (2 ^ 131 * η₁) := by
  have P0 := fun t ht => (grid t ht).1.1
  --> P0 : ∀ t ∈ Icc 0 T, 0 < P t
  have Q0 := fun t ht => (grid t ht).1.2.1
  --> Q0 : ∀ t ∈ Icc 0 T, 0 < Q t
  have H0 := fun t ht => (grid t ht).1.2.2.1
  --> H0 : ∀ t ∈ Icc 0 T, 0 < H t
  have As : ∀ t, (A t).s = s := fun t => by rw [hA]; /-> t : ℝ  ⊢ (apx s k χ t (P t) (Q t) (H t) (Z₀ t) (Z₁ t) (Y₀ t) (Y₁ t)).s = s -/ rfl
  have Ax : ∀ t, (A t).x = χ * t * P t / Q t := fun t => by rw [hA]; /-> t : ℝ  ⊢ (apx s k χ t (P t) (Q t) (H t) (Z₀ t) (Z₁ t) (Y₀ t) (Y₁ t)).x = χ * t * P t / Q t -/ rfl
  have xpos : ∀ t ∈ Ioo 0 T, 0 < (A t).x := fun t ht => by
    --> t : ℝ;  ht : t ∈ Ioo 0 T  ⊢ 0 < (A t).x
    have := P0 t (Ioo_subset_Icc_self ht); have := Q0 t (Ioo_subset_Icc_self ht); have := ht.1; rw [Ax]; /-> this✝¹ : 0 < P t;  this✝ : 0 < Q t;  this : 0 < t  ⊢ 0 < χ * t * P t / Q t -/ positivity
  have dx : ∀ t ∈ Ioo 0 T, HasDerivAt (fun t => (A t).x) ((A t).x * H t / (t * G t)) t ∧ 0 < (A t).x * H t / (t * G t) := fun t ht => by
    --> t : ℝ;  ht : t ∈ Ioo 0 T
    --> ⊢ HasDerivAt (fun t => (A t).x) ((A t).x * H t / (t * G t)) t ∧ 0 < (A t).x * H t / (t * G t)
    have ht' := Ioo_subset_Icc_self ht
    --> ht' : t ∈ Icc 0 T
    have p := P0 t ht'; have q := Q0 t ht'; have h := H0 t ht'; have t0 := ht.1
    --> p : 0 < P t;  q : 0 < Q t;  h : 0 < H t;  t0 : 0 < t
    simp only [Ax, eG]
    --> ⊢ HasDerivAt (fun t => χ * t * P t / Q t) (χ * t * P t / Q t * H t / (t * (P t * Q t))) t ∧ 0 < χ * t * P t / Q t * H t / (t * (P t * Q t))
    refine ⟨((((hasDerivAt_id' t).const_mul χ).fun_mul (tP.d t t0.ne')).fun_div (tQ.d t t0.ne') q.ne').congr_deriv ?_, by positivity⟩
    --> ⊢ ((χ * 1 * P t + χ * t * (P₁ t / t)) * Q t - χ * t * P t * (Q₁ t / t)) / Q t ^ 2 = …
    rw [eH]; /-> ⊢ … = χ * t * P t / Q t * (P t * Q t + P₁ t * Q t - P t * Q₁ t) / (t * (P t * Q t)) -/ field_simp
  obtain ⟨-, g, gc, gm, gf, fg, gd⟩ := exists_inverse (f := fun t => (A t).x) T0 (by simp [Ax]) (by
    --> ⊢ ContinuousOn (fun t => (A t).x) (Icc 0 T)
    simp only [Ax]; exact ((continuous_const.mul continuous_id).mul tP.c).continuousOn.div tQ.c.continuousOn fun t ht => (Q0 t ht).ne') dx
  --> g : ℝ → ℝ;  gc : Continuous g;  gm : ∀ (x : ℝ), g x ∈ Icc 0 T;  gf : ∀ t ∈ Icc 0 T, g (A t).x = t
  --> fg : ∀ x ∈ Icc 0 (A T).x, (A (g x)).x = x
  --> gd : ∀ x ∈ Ioo 0 (A T).x, g x ∈ Ioo 0 T ∧ HasDerivAt g ((A (g x)).x * H (g x) / (g x * G (g x)))⁻¹ x
  have g0 : g 0 = 0 := by simpa [Ax] using gf 0 ⟨le_rfl, T0.le⟩
  have one : ∀ {z₀ z₁ z₂ Z₀ Z₁ : ℝ → ℝ} (U W : ℝ → ℝ),
      (Th z₀ z₁ ∧ Th z₁ z₂ ∧ Continuous Z₀ ∧ Continuous Z₁ ∧ Z₁ 0 = Z₀ 0 ∧ ∀ t, z₀ t = t * Z₀ t ∧ z₁ t = t * Z₁ t) →
      (∀ t, U t = k * Q t / P t * Z₀ t ∧ W t = k * Q t / P t * Z₀ t + 2 * k * Q t * Q t / H t * Z₁ t) →
      (∀ t ∈ Ioo 0 T, U t = k * χ * z₀ t / (A t).x ∧ W t = k * χ * (2 * (G t / H t * z₁ t) + z₀ t) / (A t).x) ∧
      ∀ F η, (∀ t ∈ Ioo 0 T, |k * χ * curv (G t) (H t) (G₁ t) (H₁ t) (z₀ t) (z₁ t) (z₂ t) / (A t).x ^ 2 - F (A t).x (U t) (W t)| ≤ η) →
        Solves F (A T).x η (fun x => U (g x)) fun x => W (g x) := by
    rintro z₀ z₁ z₂ Z₀ Z₁ U W ⟨t₀, t₁, c₀, c₁, zz, e⟩ hU
    --> hA : ∀ (t : ℝ), A t = apx s k χ t (P t) (Q t) (H t) (Z₀✝ t) (Z₁✝ t) (Y₀ t) (Y₁ t)
    --> hz : Th z₀✝ z₁✝ ∧ Th z₁✝ z₂✝ ∧ Continuous Z₀✝ ∧ Continuous Z₁✝ ∧ Z₁✝ 0 = Z₀✝ 0 ∧ ∀ (t : ℝ), z₀✝ t = t * Z₀✝ t ∧ z₁✝ t = t * Z₁✝ t
    --> res : ∀ t ∈ Icc 0 T, let R := …; |R 0.5 (z₀✝ t) (z₁✝ t) (z₂✝ t) (z₀✝ t) (z₁✝ t) (z₂✝ t)| ≤ 2 ^ 112 * η₀ * t ^ 2 ∧ |R 1 (z₀✝ t) (z₁✝ t) (z₂✝ t) (y₀ t) (y₁ t) (y₂ t)| ≤ 2 ^ 112 * η₁ * t ^ 2
    --> U W : ℝ → ℝ;  t₀ : Th z₀ z₁;  t₁ : Th z₁ z₂;  c₀ : Continuous Z₀;  c₁ : Continuous Z₁
    --> zz : Z₁ 0 = Z₀ 0;  e : ∀ (t : ℝ), z₀ t = t * Z₀ t ∧ z₁ t = t * Z₁ t
    --> hU : ∀ (t : ℝ), U t = k * Q t / P t * Z₀ t ∧ W t = k * Q t / P t * Z₀ t + 2 * k * Q t * Q t / H t * Z₁ t
    have eq : ∀ t ∈ Ioo 0 T, U t = k * χ * z₀ t / (A t).x ∧ W t = k * χ * (2 * (G t / H t * z₁ t) + z₀ t) / (A t).x := fun t ht => by
      --> t : ℝ;  ht : t ∈ Ioo 0 T
      --> ⊢ U t = k * χ * z₀ t / (A t).x ∧ W t = k * χ * (2 * (G t / H t * z₁ t) + z₀ t) / (A t).x
      have ht' := Ioo_subset_Icc_self ht
      --> ht' : t ∈ Icc 0 T
      have p := P0 t ht'; have q := Q0 t ht'; have h := H0 t ht'; have t0 := ht.1
      --> p : 0 < P t;  q : 0 < Q t;  h : 0 < H t;  t0 : 0 < t
      rw [(hU t).1, (hU t).2, (e t).1, (e t).2, Ax, eG]
      --> ⊢ k * Q t / P t * Z₀ t = k * χ * (t * Z₀ t) / (χ * t * P t / Q t) ∧ k * Q t / P t * Z₀ t + 2 * k * Q t * Q t / H t * Z₁ t = k * χ * (2 * (P t * Q t / H t * (t * Z₁ t)) + t * Z₀ t) / (χ * t * P t / Q t)
      exact ⟨by field_simp, by field_simp; /-> ⊢ Z₀ t * H t + Q t * P t * 2 * Z₁ t = Q t * P t * 2 * Z₁ t + Z₀ t * H t -/ ring⟩
    have c₂ : ContinuousOn (fun t => k * Q t / P t * Z₀ t) (Icc 0 T) :=
      ((continuous_const.mul tQ.c).continuousOn.div tP.c.continuousOn fun t ht => (P0 t ht).ne').mul c₀.continuousOn
    have c₃ : ContinuousOn (fun t => 2 * k * Q t * Q t / H t * Z₁ t) (Icc 0 T) :=
      (((continuous_const.mul tQ.c).mul tQ.c).continuousOn.div tH.c.continuousOn fun t ht => (H0 t ht).ne').mul c₁.continuousOn
    have dd : ∀ t ∈ Ioo 0 T, HasDerivAt U ((W t - 3 * U t) / (2 * (A t).x) * ((A t).x * H t / (t * G t))) t ∧
        HasDerivAt W (k * χ * curv (G t) (H t) (G₁ t) (H₁ t) (z₀ t) (z₁ t) (z₂ t) / (A t).x ^ 2 * ((A t).x * H t / (t * G t))) t := fun t ht => by
      --> t : ℝ;  ht : t ∈ Ioo 0 T
      --> ⊢ HasDerivAt U ((W t - 3 * U t) / (2 * (A t).x) * ((A t).x * H t / (t * G t))) t ∧ HasDerivAt W (… * ((A t).x * H t / (t * G t))) t
      have ht' := Ioo_subset_Icc_self ht
      --> ht' : t ∈ Icc 0 T
      have G0 : 0 < G t := eG t ▸ mul_pos (P0 t ht') (Q0 t ht')
      have h := H0 t ht'; have t0 := ht.1.ne'; have x0 := xpos t ht
      --> h : 0 < H t;  t0 : t ≠ 0;  x0 : 0 < (A t).x
      have ev : ∀ᶠ y in 𝓝 t, y ∈ Ioo 0 T := Ioo_mem_nhds ht.1 ht.2
      constructor
      --> ⊢ HasDerivAt U ((W t - 3 * U t) / (2 * (A t).x) * ((A t).x * H t / (t * G t))) t
      · refine ((((t₀.d t t0).const_mul (k * χ)).fun_div (dx t ht).1 x0.ne').congr_of_eventuallyEq (ev.mono fun y hy => (eq y hy).1)).congr_deriv ?_
        --> ⊢ (k * χ * (z₁ t / t) * (A t).x - k * χ * z₀ t * ((A t).x * H t / (t * G t))) / (A t).x ^ 2 = (W t - 3 * U t) / (2 * (A t).x) * ((A t).x * H t / (t * G t))
        rw [(eq t ht).1, (eq t ht).2]; field_simp; /-> ⊢ (z₁ t * G t - z₀ t * H t) * 2 = z₁ t * G t * 2 + z₀ t * H t - z₀ t * H t * 3 -/ ring
      --> ⊢ HasDerivAt W (k * χ * curv (G t) (H t) (G₁ t) (H₁ t) (z₀ t) (z₁ t) (z₂ t) / (A t).x ^ 2 * ((A t).x * H t / (t * G t))) t
      · refine ((((((((tG.d t t0).fun_div (tH.d t t0) h.ne').fun_mul (t₁.d t t0)).const_mul 2).fun_add (t₀.d t t0)).const_mul (k * χ)).fun_div
          (dx t ht).1 x0.ne').congr_of_eventuallyEq (ev.mono fun y hy => (eq y hy).2)).congr_deriv ?_
        --> ⊢ (k * χ * (2 * ((G₁ t / t * H t - G t * (H₁ t / t)) / H t ^ 2 * z₁ t + G t / H t * (z₂ t / t)) + z₁ t / t) * (A t).x - k * χ * (2 * (G t / H t * z₁ t) + z₀ t) * ((A t).x * H t / (t * G t))) / (A t).x ^ 2 = … * ((A t).x * H t / (t * G t))
        rw [curv]; field_simp; /-> ⊢ G t * (2 * ((G₁ t * H t - G t * H₁ t) * z₁ t + H t * G t * z₂ t) + H t ^ 2 * z₁ t) - H t ^ 2 * (2 * G t * z₁ t + H t * z₀ t) = G t * (2 * (H t * G t * z₂ t + (G₁ t * H t - G t * H₁ t) * z₁ t) - H t ^ 2 * z₁ t) - H t ^ 3 * z₀ t -/ ring
    refine ⟨eq, fun F η hF => ⟨(c₂.congr fun t _ => (hU t).1).comp_continuous gc gm,
      ((c₂.add c₃).congr fun t _ => (hU t).2).comp_continuous gc gm, ?_, fun x hx => ?_, fun x hx => ?_⟩⟩
    --> F : ℝ → ℝ → ℝ → ℝ;  η : ℝ
    --> hF : ∀ t ∈ Ioo 0 T, |k * χ * curv (G t) (H t) (G₁ t) (H₁ t) (z₀ t) (z₁ t) (z₂ t) / (A t).x ^ 2 - F (A t).x (U t) (W t)| ≤ η
    --> ⊢ W (g 0) = 3 * U (g 0)
    · have p := P0 0 ⟨le_rfl, T0.le⟩; have q := Q0 0 ⟨le_rfl, T0.le⟩
      --> p : 0 < P 0;  q : 0 < Q 0
      rw [g0, (hU 0).1, (hU 0).2, eH, p₁, q₁, zz]; field_simp; /-> ⊢ Z₀ 0 * (Q 0 * (P 0 + 0) - P 0 * 0 + Q 0 * P 0 * 2) = Z₀ 0 * (Q 0 * (P 0 + 0) - P 0 * 0) * 3 -/ ring
    --> F : ℝ → ℝ → ℝ → ℝ;  η : ℝ
    --> hF : ∀ t ∈ Ioo 0 T, |k * χ * curv (G t) (H t) (G₁ t) (H₁ t) (z₀ t) (z₁ t) (z₂ t) / (A t).x ^ 2 - F (A t).x (U t) (W t)| ≤ η
    --> x : ℝ;  hx : x ∈ Ioo 0 (A T).x  ⊢ HasDerivAt (fun x => U (g x)) ((W (g x) - 3 * U (g x)) / (2 * x)) x
    · obtain ⟨ht, dg⟩ := gd x hx
      --> ht : g x ∈ Ioo 0 T;  dg : HasDerivAt g ((A (g x)).x * H (g x) / (g x * G (g x)))⁻¹ x
      refine ((dd _ ht).1.comp x dg).congr_deriv ?_
      --> ⊢ (W (g x) - 3 * U (g x)) / (2 * (A (g x)).x) * ((A (g x)).x * H (g x) / (g x * G (g x))) * ((A (g x)).x * H (g x) / (g x * G (g x)))⁻¹ = (W (g x) - 3 * U (g x)) / (2 * x)
      rw [mul_inv_cancel_right₀ (dx _ ht).2.ne', fg x (Ioo_subset_Icc_self hx)]
    --> F : ℝ → ℝ → ℝ → ℝ;  η : ℝ
    --> hF : ∀ t ∈ Ioo 0 T, |k * χ * curv (G t) (H t) (G₁ t) (H₁ t) (z₀ t) (z₁ t) (z₂ t) / (A t).x ^ 2 - F (A t).x (U t) (W t)| ≤ η
    --> x : ℝ;  hx : x ∈ Ioo 0 (A T).x
    --> ⊢ ∃ d, HasDerivAt (fun x => W (g x)) d x ∧ |d - F x (U (g x)) (W (g x))| ≤ η
    · obtain ⟨ht, dg⟩ := gd x hx
      --> ht : g x ∈ Ioo 0 T;  dg : HasDerivAt g ((A (g x)).x * H (g x) / (g x * G (g x)))⁻¹ x
      refine ⟨_, (dd _ ht).2.comp x dg, ?_⟩
      --> ⊢ |k * χ * curv (G (g x)) (H (g x)) (G₁ (g x)) (H₁ (g x)) (z₀ (g x)) (z₁ (g x)) (z₂ (g x)) / (A (g x)).x ^ 2 * ((A (g x)).x * H (g x) / (g x * G (g x))) * ((A (g x)).x * H (g x) / (g x * G (g x)))⁻¹ - F x (U (g x)) (W (g x))| ≤ η
      rw [mul_inv_cancel_right₀ (dx _ ht).2.ne']
      --> ⊢ |… - F x (U (g x)) (W (g x))| ≤ η
      have := hF _ ht
      --> this : |k * χ * curv (G (g x)) (H (g x)) (G₁ (g x)) (H₁ (g x)) (z₀ (g x)) (z₁ (g x)) (z₂ (g x)) / (A (g x)).x ^ 2 - F (A (g x)).x (U (g x)) (W (g x))| ≤ η
      rwa [show F (A (g x)).x = F x by rw [fg x (Ioo_subset_Icc_self hx)]] at this
  obtain ⟨e₀, S₀⟩ := one (fun t => (A t).u) (fun t => (A t).w) hz fun t => by rw [hA]; /-> t : ℝ  ⊢ (apx s k χ t (P t) (Q t) (H t) (Z₀ t) (Z₁ t) (Y₀ t) (Y₁ t)).u = k * Q t / P t * Z₀ t ∧ (apx s k χ t (P t) (Q t) (H t) (Z₀ t) (Z₁ t) (Y₀ t) (Y₁ t)).w = k * Q t / P t * Z₀ t + 2 * k * Q t * Q t / H t * Z₁ t -/ exact ⟨rfl, rfl⟩
  --> e₀ : ∀ t ∈ Ioo 0 T, (A t).u = k * χ * z₀ t / (A t).x ∧ (A t).w = k * χ * (2 * (G t / H t * z₁ t) + z₀ t) / (A t).x
  --> S₀ : ∀ (F : ℝ → ℝ → ℝ → ℝ) (η : ℝ), (∀ t ∈ Ioo 0 T, |k * χ * curv (G t) (H t) (G₁ t) (H₁ t) (z₀ t) (z₁ t) (z₂ t) / (A t).x ^ 2 - F (A t).x ((fun t => (A t).u) t) ((fun t => (A t).w) t)| ≤ η) → Solves F (A T).x η (fun x => (A (g x)).u) fun x => (A (g x)).w
  obtain ⟨e₁, S₁⟩ := one (fun t => (A t).φ) (fun t => (A t).ψ) hy fun t => by rw [hA]; /-> t : ℝ  ⊢ (apx s k χ t (P t) (Q t) (H t) (Z₀ t) (Z₁ t) (Y₀ t) (Y₁ t)).φ = k * Q t / P t * Y₀ t ∧ (apx s k χ t (P t) (Q t) (H t) (Z₀ t) (Z₁ t) (Y₀ t) (Y₁ t)).ψ = k * Q t / P t * Y₀ t + 2 * k * Q t * Q t / H t * Y₁ t -/ exact ⟨rfl, rfl⟩
  --> e₁ : ∀ t ∈ Ioo 0 T, (A t).φ = k * χ * y₀ t / (A t).x ∧ (A t).ψ = k * χ * (2 * (G t / H t * y₁ t) + y₀ t) / (A t).x
  --> S₁ : ∀ (F : ℝ → ℝ → ℝ → ℝ) (η : ℝ), (∀ t ∈ Ioo 0 T, |k * χ * curv (G t) (H t) (G₁ t) (H₁ t) (y₀ t) (y₁ t) (y₂ t) / (A t).x ^ 2 - F (A t).x ((fun t => (A t).φ) t) ((fun t => (A t).ψ) t)| ≤ η) → Solves F (A T).x η (fun x => (A (g x)).φ) fun x => (A (g x)).ψ
  clear one
  have δ0 : ∀ a : ℝ, |a - a| ≤ 1 / 2 ^ 30 := fun a => by simp
  have self : ∀ t, (A t).Near (1 / 2 ^ 30) (A t) := fun t => ⟨rfl, rfl, δ0 _, δ0 _, δ0 _, δ0 _⟩
  have small : ∀ t ∈ Ioo 0 T, |k * χ * curv (G t) (H t) (G₁ t) (H₁ t) (z₀ t) (z₁ t) (z₂ t) / (A t).x ^ 2 - (A t).F| ≤ 2 ^ 130 * η₀ ∧
      |k * χ * curv (G t) (H t) (G₁ t) (H₁ t) (y₀ t) (y₁ t) (y₂ t) / (A t).x ^ 2 - (A t).L| ≤ 2 ^ 130 * η₁ + 1000 * (2 ^ 130 * η₀) := fun t ht => by
    --> t : ℝ;  ht : t ∈ Ioo 0 T
    --> ⊢ |k * χ * curv (G t) (H t) (G₁ t) (H₁ t) (z₀ t) (z₁ t) (z₂ t) / (A t).x ^ 2 - (A t).F| ≤ 2 ^ 130 * η₀ ∧ |k * χ * curv (G t) (H t) (G₁ t) (H₁ t) (y₀ t) (y₁ t) (y₂ t) / (A t).x ^ 2 - (A t).L| ≤ 2 ^ 130 * η₁ + 1000 * (2 ^ 130 * η₀)
    have ht' := Ioo_subset_Icc_self ht
    --> ht' : t ∈ Icc 0 T
    obtain ⟨⟨p, q, h, b1, b2⟩, sf⟩ := grid t ht'
    --> sf : Pt.Safe L (A t);  p : 0 < P t;  q : 0 < Q t;  h : 0 < H t
    --> b1 : k * Q t < 1048576 * (A t).A * χ * P t * P t * H t * H t * H t
    --> b2 : (A t).x * (A t).φ < 1000 * (A t).A
    obtain ⟨A0, -, φ0, -⟩ := (sf _ (self t)).1
    --> A0 : 0 < (A t).A;  φ0 : 0 < (A t).φ
    have t0 := ht.1; have x0 := xpos t ht
    --> t0 : 0 < t;  x0 : 0 < (A t).x
    have r := resid_eq (A t) (Q := Q t) (G₁ := G₁ t) (H₁ := H₁ t) (z₂ := z₂ t) (y₂ := y₂ t) ((As t).symm ▸ s0) x0 (mul_pos k0 χ0) h A0
      (e₀ t ht).1 (e₀ t ht).2 (e₁ t ht).1 (e₁ t ht).2
    rw [As, show (A t).x * s * Q t / (3 * (k * χ)) = t * (s / (3 * k) * P t) by rw [Ax]; field_simp] at r
    obtain ⟨r₀, r₁⟩ := res t ht'
    --> r₀ : |resid (k * χ) (k * χ * (1 + s) / s) (k * χ * (1 + s)) (Q t) (t * (s / (3 * k) * P t)) (G t) (H t) (G₁ t) (H₁ t) 0.5 (z₀ t) (z₁ t) (z₂ t) (z₀ t) (z₁ t) (z₂ t)| ≤ 2 ^ 112 * η₀ * t ^ 2
    --> r₁ : |resid (k * χ) (k * χ * (1 + s) / s) (k * χ * (1 + s)) (Q t) (t * (s / (3 * k) * P t)) (G t) (H t) (G₁ t) (H₁ t) 1 (z₀ t) (z₁ t) (z₂ t) (y₀ t) (y₁ t) (y₂ t)| ≤ 2 ^ 112 * η₁ * t ^ 2
    rw [r.1] at r₀; rw [r.2] at r₁
    --> r₀ : |4 * (A t).A * (A t).x ^ 2 * H t ^ 3 * Q t / (k * χ) * (k * χ * curv (G t) (H t) (G₁ t) (H₁ t) (z₀ t) (z₁ t) (z₂ t) / (A t).x ^ 2 - (A t).F)| ≤ 2 ^ 112 * η₀ * t ^ 2
    --> r₁ : |4 * (A t).A * (A t).x ^ 2 * H t ^ 3 * Q t / (k * χ) * (k * χ * curv (G t) (H t) (G₁ t) (H₁ t) (y₀ t) (y₁ t) (y₂ t) / (A t).x ^ 2 - (A t).L - (A t).x * (A t).φ / (A t).A * (k * χ * curv (G t) (H t) (G₁ t) (H₁ t) (z₀ t) (z₁ t) (z₂ t) / (A t).x ^ 2 - (A t).F))| ≤ 2 ^ 112 * η₁ * t ^ 2
    have big : t ^ 2 / 2 ^ 18 ≤ 4 * (A t).A * (A t).x ^ 2 * H t ^ 3 * Q t / (k * χ) := by
      rw [Ax]; field_simp; /-> ⊢ Q t * k ≤ 2 ^ 18 * 4 * (A t).A * χ * P t ^ 2 * H t ^ 3 -/ linarith
    have key : ∀ {e η : ℝ}, |4 * (A t).A * (A t).x ^ 2 * H t ^ 3 * Q t / (k * χ) * e| ≤ 2 ^ 112 * η * t ^ 2 → |e| ≤ 2 ^ 130 * η := fun {e η} he => by
      --> e η : ℝ;  he : |4 * (A t).A * (A t).x ^ 2 * H t ^ 3 * Q t / (k * χ) * e| ≤ 2 ^ 112 * η * t ^ 2
      --> ⊢ |e| ≤ 2 ^ 130 * η
      rw [abs_mul] at he
      --> he : |4 * (A t).A * (A t).x ^ 2 * H t ^ 3 * Q t / (k * χ)| * |e| ≤ 2 ^ 112 * η * t ^ 2
      have := (mul_le_mul_of_nonneg_right (big.trans (le_abs_self _)) (abs_nonneg e)).trans he
      --> this : t ^ 2 / 2 ^ 18 * |e| ≤ 2 ^ 112 * η * t ^ 2
      exact le_of_mul_le_mul_left (by linarith) (pow_pos t0 2)
    have r₀ := key r₀
    --> r₀ : |k * χ * curv (G t) (H t) (G₁ t) (H₁ t) (z₀ t) (z₁ t) (z₂ t) / (A t).x ^ 2 - (A t).F| ≤ 2 ^ 130 * η₀
    have r₁ := (abs_sub_abs_le_abs_sub _ _).trans (key r₁)
    --> r₁ : |…| - |…| ≤ 2 ^ 130 * η₁
    rw [abs_mul, abs_of_pos (a := (A t).x * (A t).φ / (A t).A) (by positivity)] at r₁
    --> r₁ : … - (A t).x * (A t).φ / (A t).A * |… - (A t).F| ≤ 2 ^ 130 * η₁
    exact ⟨r₀, by linarith [mul_le_mul ((div_le_iff₀ A0).2 b2.le) r₀ (abs_nonneg _) (by norm_num)]⟩
  have mk : ∀ t, A t = ⟨s, (A t).x, (A t).u, (A t).w, (A t).φ, (A t).ψ⟩ := fun t => by rw [← As t]
  have near : ∀ x ∈ Icc 0 (A T).x, ∀ {d u w φ ψ : ℝ}, |u - (A (g x)).u| ≤ d → |w - (A (g x)).w| ≤ d → |φ - (A (g x)).φ| ≤ d →
      |ψ - (A (g x)).ψ| ≤ d → (A (g x)).Near d ⟨s, x, u, w, φ, ψ⟩ := fun x hx _ _ _ _ _ h1 h2 h3 h4 => ⟨(As _).symm, (fg x hx).symm, h1, h2, h3, h4⟩
  have safe := fun x => (grid _ (gm x)).2
  --> safe : ∀ (x : ℝ), Pt.Safe L (A (g x))
  have cT : ∀ f : ℝ → ℝ, Continuous f → (∀ x ∈ Icc 0 (A T).x, |f x - (A (g x)).u| ≤ 1 / 2 ^ 30) →
      ContinuousOn (fun x => 1 / (4 * (1 - x * (f x + s / 3)))) (Icc 0 (A T).x) := fun f cf hf =>
    continuousOn_const.div (by fun_prop) fun x hx => (mul_pos four_pos (safe x _ (near x hx (hf x hx) (δ0 _) (δ0 _) (δ0 _))).1.1).ne'
  have Xp : 0 < (A T).x := by linarith
  have ηδ : 2 ^ 160 * (2 ^ 130 * η₀) ≤ 1 / 2 ^ 30 := by linarith
  have zero : ∀ {x d : ℝ}, |x| ≤ d → ∀ a : ℝ, |a - a| ≤ d := fun h a => by simpa using (abs_nonneg _).trans h
  obtain ⟨u, w, sol, cl⟩ := (S₀ (fun x u w => Pt.F ⟨s, x, u, w, 0, 0⟩) (2 ^ 130 * η₀) fun t ht => by
      --> t : ℝ;  ht : t ∈ Ioo 0 T
      --> ⊢ |k * χ * curv (G t) (H t) (G₁ t) (H₁ t) (z₀ t) (z₁ t) (z₂ t) / (A t).x ^ 2 - { s := s, x := (A t).x, u := (fun t => (A t).u) t, w := (fun t => (A t).w) t, φ := 0, ψ := 0 }.F| ≤ 2 ^ 130 * η₀
      have := (small t ht).1; rwa [show (A t).F = _ from congrArg Pt.F (mk t)] at this).exact Xp X1 L0 LX (by positivity) ηδ
    (fun f h cf ch hf => by
      --> f h : ℝ → ℝ;  cf : Continuous f;  ch : Continuous h;  hf : ∀ (x : ℝ), |f x - (A (g x)).u| ≤ 1 / 2 ^ 30
      --> ⊢ ContinuousOn (fun x => { s := s, x := x, u := f x, w := h x, φ := 0, ψ := 0 }.F) (Icc 0 (A T).x)
      simp only [Pt.F, Pt.g, Pt.m, Pt.p]
      --> ⊢ ContinuousOn (fun x => (0 - (1 + s) / s) * ….T * (h x * (f x + s / 3 + s * (h x - 1)))) (Icc 0 (A T).x)
      exact (continuousOn_const.mul (cT f cf fun x _ => hf x)).mul (g := fun x => h x * (f x + s / 3 + s * (h x - 1))) (by fun_prop))
    (fun x hx u w u' w' d h1 h2 h3 h4 h5 h6 => ((safe x _ (near x hx h1 h2 (δ0 _) (δ0 _))).2 _ d (near x hx h3 h4 (δ0 _) (δ0 _))
      ⟨rfl, rfl, h5, h6, zero h5 _, zero h5 _⟩).1)
  --> u w : ℝ → ℝ
  --> sol : Solves (fun x u w => { s := s, x := x, u := u, w := w, φ := 0, ψ := 0 }.F) (A T).x 0 u w
  --> cl : ∀ x ∈ Icc 0 (A T).x, |u x - (A (g x)).u| ≤ 2 ^ 160 * (2 ^ 130 * η₀) ∧ |w x - (A (g x)).w| ≤ 2 ^ 160 * (2 ^ 130 * η₀)
  have cu := sol.cu; have cw := sol.cw
  --> cu : Continuous u;  cw : Continuous w
  have n₁ := fun x hx => (cl x hx).1.trans ηδ
  --> n₁ : ∀ x ∈ Icc 0 (A T).x, |u x - (A (g x)).u| ≤ 1 / 2 ^ 30
  have n₂ := fun x hx => (cl x hx).2.trans ηδ
  --> n₂ : ∀ x ∈ Icc 0 (A T).x, |w x - (A (g x)).w| ≤ 1 / 2 ^ 30
  have Sφ := S₁ (fun x _ _ => (A (g x)).L) _ fun t ht => by rw [gf t (Ioo_subset_Icc_self ht)]; /-> t : ℝ;  ht : t ∈ Ioo 0 T  ⊢ |k * χ * curv (G t) (H t) (G₁ t) (H₁ t) (y₀ t) (y₁ t) (y₂ t) / (A t).x ^ 2 - (A t).L| ≤ ?m.4071 -/ exact (small t ht).2
  --> Sφ : Solves (fun x x_1 x_2 => (A (g x)).L) (A T).x (2 ^ 130 * η₁ + 1000 * (2 ^ 130 * η₀)) (fun x => (A (g x)).φ) fun x => (A (g x)).ψ
  have Sφ' : Solves (fun x φ ψ => Pt.L ⟨s, x, u x, w x, φ, ψ⟩) (A T).x (2 ^ 131 * η₁) (fun x => (A (g x)).φ) fun x => (A (g x)).ψ :=
    ⟨Sφ.cu, Sφ.cw, Sφ.centre, Sφ.du, fun x hx => by
      --> x : ℝ;  hx : x ∈ Ioo 0 (A T).x
      --> ⊢ ∃ d, HasDerivAt (fun x => (A (g x)).ψ) d x ∧ |d - { s := s, x := x, u := u x, w := w x, φ := (A (g x)).φ, ψ := (A (g x)).ψ }.L| ≤ 2 ^ 131 * η₁
      obtain ⟨d, h1, h2⟩ := Sφ.dw x hx
      --> d : ℝ;  h1 : HasDerivAt (fun x => (A (g x)).ψ) d x
      --> h2 : |d - (A (g x)).L| ≤ 2 ^ 130 * η₁ + 1000 * (2 ^ 130 * η₀)
      have hx := Ioo_subset_Icc_self hx
      --> hx : x ∈ Icc 0 (A T).x
      have h3 := ((safe x _ (near x hx (n₁ x hx) (n₂ x hx) (δ0 _) (δ0 _))).2 _ _ (self _)
        (near x hx (cl x hx).1 (cl x hx).2 (zero (cl x hx).1 _) (zero (cl x hx).1 _))).2
      --> h3 : |{ s := s, x := x, u := u x, w := w x, φ := (A (g x)).φ, ψ := (A (g x)).ψ }.L - (A (g x)).L| ≤ L * (2 ^ 160 * (2 ^ 130 * η₀))
      rw [abs_sub_comm] at h3
      --> h3 : |(A (g x)).L - …| ≤ L * (2 ^ 160 * (2 ^ 130 * η₀))
      have : L * η₀ ≤ 1000 * η₀ := mul_le_mul_of_nonneg_right (by nlinarith only [LX, X0, L0]) η0
      exact ⟨d, h1, (abs_sub_le _ (A (g x)).L _).trans (by linarith only [h2, h3, this, η01, η0])⟩⟩
  obtain ⟨φ, ψ, sol', cl'⟩ := Sφ'.exact Xp X1 L0 LX (by linarith) η1
    (fun f h cf ch hf => by
      --> f h : ℝ → ℝ;  cf : Continuous f;  ch : Continuous h;  hf : ∀ (x : ℝ), |f x - (A (g x)).φ| ≤ 1 / 2 ^ 30
      --> ⊢ ContinuousOn (fun x => { s := s, x := x, u := u x, w := w x, φ := f x, ψ := h x }.L) (Icc 0 (A T).x)
      obtain ⟨τ, c, e⟩ : ∃ τ : ℝ → ℝ, ContinuousOn τ (Icc 0 (A T).x) ∧ ∀ x, 1 / (4 * (1 - x * (u x + s / 3))) = τ x :=
        ⟨_, cT u cu n₁, fun _ => rfl⟩
      simp only [Pt.L, Pt.T, Pt.A, Pt.g, Pt.m, Pt.p, e]
      --> ⊢ ContinuousOn (fun x => (0 - (1 + s) / s) * τ x * (h x * (u x + s / 3 + s * (w x - 1)) + w x * (f x + s * h x) + 4 * (x * τ x * (w x * (u x + s / 3 + s * (w x - 1)))) * f x)) (Icc 0 (A T).x)
      fun_prop)
    (fun x hx φ ψ φ' ψ' d h1 h2 h3 h4 h5 h6 => ((safe x _ (near x hx (n₁ x hx) (n₂ x hx) h1 h2)).2 _ d (near x hx (n₁ x hx) (n₂ x hx) h3 h4)
      ⟨rfl, rfl, zero h5 _, zero h5 _, h5, h6⟩).2)
  --> φ ψ : ℝ → ℝ
  --> sol' : Solves (fun x φ ψ => { s := s, x := x, u := u x, w := w x, φ := φ, ψ := ψ }.L) (A T).x 0 φ ψ
  --> cl' : ∀ x ∈ Icc 0 (A T).x, |φ x - (A (g x)).φ| ≤ 2 ^ 160 * (2 ^ 131 * η₁) ∧ |ψ x - (A (g x)).ψ| ≤ 2 ^ 160 * (2 ^ 131 * η₁)
  have a := cl _ ⟨Xp.le, le_rfl⟩
  --> a : |u (A T).x - (A (g (A T).x)).u| ≤ 2 ^ 160 * (2 ^ 130 * η₀) ∧ |w (A T).x - (A (g (A T).x)).w| ≤ 2 ^ 160 * (2 ^ 130 * η₀)
  have b := cl' _ ⟨Xp.le, le_rfl⟩
  --> b : |φ (A T).x - (A (g (A T).x)).φ| ≤ 2 ^ 160 * (2 ^ 131 * η₁) ∧ |ψ (A T).x - (A (g (A T).x)).ψ| ≤ 2 ^ 160 * (2 ^ 131 * η₁)
  rw [gf T ⟨T0.le, le_rfl⟩] at a b
  --> a : |u (A T).x - (A T).u| ≤ 2 ^ 160 * (2 ^ 130 * η₀) ∧ |w (A T).x - (A T).w| ≤ 2 ^ 160 * (2 ^ 130 * η₀)
  --> b : |φ (A T).x - (A T).φ| ≤ 2 ^ 160 * (2 ^ 131 * η₁) ∧ |ψ (A T).x - (A T).ψ| ≤ 2 ^ 160 * (2 ^ 131 * η₁)
  exact ⟨fun x => ⟨s, x, u x, w x, φ x, ψ x⟩, ⟨s0, fun _ => rfl, fun _ => rfl, ⟨cu, cw, sol.centre, sol.du, sol.dw⟩,
    ⟨sol'.cu, sol'.cw, sol'.centre, sol'.du, sol'.dw⟩,
    fun x hx => (safe x _ (near x hx (n₁ x hx) (n₂ x hx) ((cl' x hx).1.trans η1) ((cl' x hx).2.trans η1))).1⟩, a.1, a.2, b⟩

end Transport

/-! ## The kernel's checks: open conditions along the star, and the mass at its surface -/
noncomputable section Check

namespace Ex
/-! In the variables `[s, x, u, w, φ, ψ, …]`, the quantities of `Pt`. -/
def s := var 0
def x := var 1
def u := var 2
def w := var 3
def φ := var 4
def ψ := var 5
def m := u + s / num 3
def A := one - x * m
def T := one / (num 4 * A)
def p := s * (w - one)
def g := m + p
def E := w + s - m
def F := (zero - (one + s) / s) * T * (w * g)
def L := (zero - (one + s) / s) * T * (ψ * g + w * (φ + s * ψ) + num 4 * (x * T * (w * g)) * φ)
def b := (s * ψ * E / (num 2 * φ) - p) / (one + s) + x * T * (w * g)
def a := p + (one + s) * b
def β := one - b / s
def J := a - x * T * (g * g)
def N := b * T * (num 2 * g + E)
def J' := J * (one + (one + s) * β / E - num 2 * (x * T) * g) - x * T * E * (num 2 * g + (one + s) * b)
def k := (w + s) / m - p * β / (b * E)
def Ω := T * ((b * E + β * g) * (b * E + β * g))

local infix:50 " ≺ " => Fm.lt
local infixr:35 " ⋏ " => Fm.and
local infixr:30 " ⋎ " => Fm.or

def delicate : Fm := β * (β * a) ≺ x * Ω ⋎ num 8 * (β * a) ≺ Ω
def good : Fm :=
  zero ≺ A ⋏ zero ≺ m ⋏ zero ≺ φ ⋏ zero ≺ E ⋏ zero ≺ b ⋏ zero ≺ a ⋏ zero ≺ k ⋏ zero ≺ N ⋏ N ≺ num 8 * s ⋏ num 100 * F + one ≺ zero ⋏
  u * u + w * w + φ * φ + ψ * ψ + L * L ≺ num 100000000 ⋏
  (zero ≺ J ⋎ zero ≺ β ⋏ β ≺ num 8 * x ⋏ x * m * m * k / b + num 2000 * J' ≺ zero)

/-- The next variables are π and the two bounds on the mass. -/
def between : Fm := J ≺ zero ⋏ num 32 * var 6 * (var 7 * var 7) ≺ (one + s) * x * (x * m * (x * m)) ⋏
  (one + s) * x * (x * m * (x * m)) + num 1000 * (x * J * (x * J)) ≺ num 32 * var 6 * (var 8 * var 8)

/-! In the variables `[s, k, χ, t, P, Q, P₁, Q₁, Z₀, Z₁, Y₀, Y₁, …]`, the point `apx`. -/
def cH := var 4 * var 5 + var 6 * var 5 - var 4 * var 7
def cx := var 2 * var 3 * var 4 / var 5
def cu (i : ℕ) := var 1 * var 5 / var 4 * var i
def cw (i j : ℕ) := cu i + num 2 * var 1 * var 5 * var 5 / cH * var j
def cA := one - cx * (cu 8 + s / num 3)
def chart : Fm := zero ≺ var 4 ⋏ zero ≺ var 5 ⋏ zero ≺ cH ⋏
  var 1 * var 5 ≺ num 1048576 * cA * var 2 * var 4 * var 4 * cH * cH * cH ⋏ cx * cu 10 ≺ num 1000 * cA
/-- The next variables are the error in `w`, and `tmax`. -/
def edge (L : ℕ) : Fm := zero ≺ var 3 ⋏ var 3 ≺ var 13 ⋏ one / num 20 ≺ cx ⋏ cx ≺ one ⋏ num L * cx ≺ num 50 ⋏
  cw 8 9 + var 12 ≺ one ⋏ one ≺ cw 8 9 + num 7 * var 12 ⋏ zero ≺ s ⋏ zero ≺ var 1 ⋏ zero ≺ var 2 ⋏ zero ≺ num L
end Ex

def nowL {α : Type} : List Ball → (List Ball → α) → α :=
  List.rec (fun k => k []) fun b _ ih k => nowB b fun b => ih fun l => k (b :: l)
@[simp] theorem nowL_eq {α : Type} (l) (k : List Ball → α) : nowL l k = k l := by
  induction l generalizing k with
  --> ⊢ nowL [] k = k []
  | nil => rfl
  --> b : Ball;  ih : ∀ (k : List Ball → α), nowL l k = k l  ⊢ nowL (b :: l) k = k (b :: l)
  | cons b l ih => show nowB b (fun b => nowL l fun l => k (b :: l)) = _; /-> ⊢ (nowB b fun b => nowL l fun l => k (b :: l)) = k (b :: l) -/ rw [nowB_eq, ih]

structure Setup where
  (sn kn χn : ℤ) (sd kd χd L : ℕ) (P Q P₁ Q₁ Z₀ Z₁ Y₀ Y₁ : List ℤ)
  pos : 0 < sd ∧ 0 < kd ∧ 0 < χd := by decide

def withPt (S : ℕ) (B : List Ball) (k : Ball → Ball → Ball → Ball → Ball → Bool) : Bool :=
  Ex.test (Ex.cx.ball S B) fun x => Ex.test ((Ex.cu 8).ball S B) fun u => Ex.test ((Ex.cw 8 9).ball S B) fun w =>
    Ex.test ((Ex.cu 10).ball S B) fun φ => Ex.test ((Ex.cw 10 11).ball S B) (k x u w φ)

theorem withPt_has {S : ℕ} [NeZero S] {B X k} (h : List.Forall₂ (Ball.Has S) B X) (e : withPt S B k = true) :
    ∃ x u w φ ψ, x.Has S (Ex.cx.val X) ∧ u.Has S ((Ex.cu 8).val X) ∧ w.Has S ((Ex.cw 8 9).val X) ∧
      φ.Has S ((Ex.cu 10).val X) ∧ ψ.Has S ((Ex.cw 10 11).val X) ∧ k x u w φ ψ = true := by
  obtain ⟨x, h1, e⟩ := Ex.test_eq e
  --> x : Ball;  h1 : Ex.ball S B Ex.cx = some x
  --> e : (Ex.test (Ex.ball S B (Ex.cu 8)) fun u => Ex.test (Ex.ball S B (Ex.cw 8 9)) fun w => Ex.test (Ex.ball S B (Ex.cu 10)) fun φ => Ex.test (Ex.ball S B (Ex.cw 10 11)) (k x u w φ)) = true
  obtain ⟨u, h2, e⟩ := Ex.test_eq e
  --> u : Ball;  h2 : Ex.ball S B (Ex.cu 8) = some u;  e : (Ex.test (Ex.ball S B (Ex.cw 8 9)) …) = true
  obtain ⟨w, h3, e⟩ := Ex.test_eq e
  --> w : Ball;  h3 : Ex.ball S B (Ex.cw 8 9) = some w
  --> e : (Ex.test (Ex.ball S B (Ex.cu 10)) fun φ => Ex.test (Ex.ball S B (Ex.cw 10 11)) (k x u w φ)) = true
  obtain ⟨φ, h4, e⟩ := Ex.test_eq e
  --> φ : Ball;  h4 : Ex.ball S B (Ex.cu 10) = some φ
  --> e : Ex.test (Ex.ball S B (Ex.cw 10 11)) (k x u w φ) = true
  obtain ⟨ψ, h5, e⟩ := Ex.test_eq e
  --> ψ : Ball;  h5 : Ex.ball S B (Ex.cw 10 11) = some ψ;  e : k x u w φ ψ = true
  exact ⟨x, u, w, φ, ψ, Ex.ball_has h _ h1, Ex.ball_has h _ h2, Ex.ball_has h _ h3, Ex.ball_has h _ h4, Ex.ball_has h _ h5, e⟩

namespace Setup
variable (D : Setup)
def s : ℝ := D.sn / D.sd
def k : ℝ := D.kn / D.kd
def χ : ℝ := D.χn / D.χd
def H (t : ℝ) : ℝ := lval t D.P * lval t D.Q + lval t D.P₁ * lval t D.Q - lval t D.P * lval t D.Q₁
def pt (t : ℝ) := apx D.s D.k D.χ t (lval t D.P) (lval t D.Q) (D.H t)
def reals (t : ℝ) (X : List ℝ) : List ℝ := D.s :: D.k :: D.χ :: t :: lval t D.P :: lval t D.Q :: lval t D.P₁ :: lval t D.Q₁ :: X
def balls (S : ℕ) (t c : Ball) (B : List Ball) : List Ball := .frac S D.sn D.sd :: .frac S D.kn D.kd :: .frac S D.χn D.χd :: c ::
  lpBall S t c D.P :: lpBall S t c D.Q :: lpBall S t c D.P₁ :: lpBall S t c D.Q₁ :: B

theorem balls_has {S : ℕ} [NeZero S] {b c : Ball} {t B X} (h : b.Has S t) (hc : c.Has S t) (k : List.Forall₂ (Ball.Has S) B X) :
    List.Forall₂ (Ball.Has S) (D.balls S b c B) (D.reals t X) :=
  .cons (Ball.has_frac _ _ D.pos.1) <| .cons (Ball.has_frac _ _ D.pos.2.1) <| .cons (Ball.has_frac _ _ D.pos.2.2) <| .cons hc <|
    .cons (h.lval hc _) <| .cons (h.lval hc _) <| .cons (h.lval hc _) <| .cons (h.lval hc _) k

def At (t : ℝ) : Prop := ∀ Z₀ Z₁ Y₀ Y₁, |Z₀ - lval t D.Z₀| ≤ 0.5 ^ 24 → |Z₁ - lval t D.Z₁| ≤ 0.5 ^ 24 →
  |Y₀ - lval t D.Y₀| ≤ 0.5 ^ 24 → |Y₁ - lval t D.Y₁| ≤ 0.5 ^ 24 →
  ChartOk D.k D.χ (lval t D.P) (lval t D.Q) (D.H t) (D.pt t Z₀ Z₁ Y₀ Y₁) ∧ (D.pt t Z₀ Z₁ Y₀ Y₁).Safe D.L

local notation "S₀" => (1099511627776 : ℕ)

def onPart (t c : Ball) (f : Fm) (k : List Ball → Bool) : Bool :=
  nowL (D.balls S₀ t c [(lpBall S₀ t c D.Z₀).widen 65536, (lpBall S₀ t c D.Z₁).widen 65536,
    (lpBall S₀ t c D.Y₀).widen 65536, (lpBall S₀ t c D.Y₁).widen 65536]) fun B => f.check S₀ B && withPt S₀ B fun x u w φ ψ =>
      nowL [.frac S₀ D.sn D.sd, x, u.widen 1024, w.widen 1024, φ.widen 1024, ψ.widen 1024] k

theorem onPart_has {b c : Ball} {t Z₀ Z₁ Y₀ Y₁ : ℝ} {f k} (hb : b.Has S₀ t) (hc : c.Has S₀ t) (h : D.onPart b c f k = true)
    (h1 : |Z₀ - lval t D.Z₀| ≤ 0.5 ^ 24) (h2 : |Z₁ - lval t D.Z₁| ≤ 0.5 ^ 24) (h3 : |Y₀ - lval t D.Y₀| ≤ 0.5 ^ 24) (h4 : |Y₁ - lval t D.Y₁| ≤ 0.5 ^ 24) :
    f.Holds (D.reals t [Z₀, Z₁, Y₀, Y₁]) ∧ ∃ C, k C = true ∧
      ∀ B, (D.pt t Z₀ Z₁ Y₀ Y₁).Near (1 / 2 ^ 30) B → List.Forall₂ (Ball.Has S₀) C [B.s, B.x, B.u, B.w, B.φ, B.ψ] := by
  have wd : ∀ {l z}, |z - lval t l| ≤ 0.5 ^ 24 → ((lpBall S₀ b c l).widen 65536).Has S₀ z := fun h =>
    (hb.lval hc _).widen (by norm_num at h ⊢; /-> l✝ : List ℤ;  h : |z✝ - lval t l✝| ≤ 1 / 16777216  ⊢ |z✝ - lval t l✝| * 1099511627776 ≤ 65536 -/ linarith)
  have has := D.balls_has hb hc (.cons (wd h1) <| .cons (wd h2) <| .cons (wd h3) <| .cons (wd h4) .nil)
  --> has : List.Forall₂ (Ball.Has 1099511627776) (D.balls 1099511627776 b c [(lpBall 1099511627776 b c D.Z₀).widen 65536, (lpBall 1099511627776 b c D.Z₁).widen 65536, (lpBall 1099511627776 b c D.Y₀).widen 65536, (lpBall 1099511627776 b c D.Y₁).widen 65536]) (D.reals t [Z₀, Z₁, Y₀, Y₁])
  simp only [onPart, nowL_eq, Bool.and_eq_true] at h
  obtain ⟨x, u, w, φ, ψ, hx, hu, hw, hφ, hψ, e⟩ := withPt_has has h.2
  --> x u w φ ψ : Ball;  hx : Ball.Has 1099511627776 x (Ex.val (D.reals t [Z₀, Z₁, Y₀, Y₁]) Ex.cx)
  --> hu : Ball.Has 1099511627776 u (Ex.val (D.reals t [Z₀, Z₁, Y₀, Y₁]) (Ex.cu 8))
  --> hw : Ball.Has 1099511627776 w (Ex.val (D.reals t [Z₀, Z₁, Y₀, Y₁]) (Ex.cw 8 9))
  --> hφ : Ball.Has 1099511627776 φ (Ex.val (D.reals t [Z₀, Z₁, Y₀, Y₁]) (Ex.cu 10))
  --> hψ : Ball.Has 1099511627776 ψ (Ex.val (D.reals t [Z₀, Z₁, Y₀, Y₁]) (Ex.cw 10 11))
  --> e : k [Ball.frac 1099511627776 D.sn D.sd, x, u.widen 1024, w.widen 1024, φ.widen 1024, ψ.widen 1024] = true
  have wd : ∀ {b : Ball} {y z}, b.Has S₀ y → |z - y| ≤ 1 / 2 ^ 30 → (b.widen 1024).Has S₀ z := fun hb h =>
    hb.widen (by norm_num at h ⊢; /-> hb : Ball.Has 1099511627776 b✝ y✝;  h : |z✝ - y✝| ≤ 1 / 1073741824  ⊢ |z✝ - y✝| * 1099511627776 ≤ 1024 -/ linarith)
  refine ⟨Fm.sound has h.1, _, e, ?_⟩
  --> ⊢ ∀ (B : Pt), … → List.Forall₂ (Ball.Has 1099511627776) [Ball.frac 1099511627776 D.sn D.sd, x, u.widen 1024, w.widen 1024, φ.widen 1024, ψ.widen 1024] [B.s, B.x, B.u, B.w, B.φ, B.ψ]
  rintro B ⟨n1, n2, n3, n4, n5, n6⟩
  --> B : Pt;  n1 : B.s = (D.pt t Z₀ Z₁ Y₀ Y₁).s;  n2 : B.x = (D.pt t Z₀ Z₁ Y₀ Y₁).x
  --> n3 : |B.u - (D.pt t Z₀ Z₁ Y₀ Y₁).u| ≤ 1 / 2 ^ 30;  n4 : |B.w - (D.pt t Z₀ Z₁ Y₀ Y₁).w| ≤ 1 / 2 ^ 30
  --> n5 : |B.φ - (D.pt t Z₀ Z₁ Y₀ Y₁).φ| ≤ 1 / 2 ^ 30;  n6 : |B.ψ - (D.pt t Z₀ Z₁ Y₀ Y₁).ψ| ≤ 1 / 2 ^ 30
  rw [n1, n2]
  --> ⊢ List.Forall₂ (Ball.Has 1099511627776) … [(D.pt t Z₀ Z₁ Y₀ Y₁).s, (D.pt t Z₀ Z₁ Y₀ Y₁).x, B.u, B.w, B.φ, B.ψ]
  exact .cons (Ball.has_frac _ _ D.pos.1) <| .cons hx <| .cons (wd hu n3) <| .cons (wd hw n4) <| .cons (wd hφ n5) <| .cons (wd hψ n6) .nil

/-- Checks the interval from `a` to `a + 2 n q`, in `n` parts for the one delicate condition. -/
def cell (a q n : ℕ) : Bool := nowB ⟨Int.ofNat (a + n * q), n * q⟩ fun t =>
  D.onPart t t Ex.chart (fun C => Ex.good.check S₀ C && (Ex.F.lip S₀ C D.L && Ex.L.lip S₀ C D.L)) &&
    (List.range n).all fun j => nowB ⟨Int.ofNat (a + (2 * j + 1) * q), q⟩ fun c => D.onPart t c (.lt .zero .one) (Ex.delicate.check S₀)

def Upto (a : ℕ) : Prop := ∀ t : ℝ, 0 ≤ t → t * (S₀ : ℕ) < a → D.At t

theorem upto_zero : D.Upto 0 := fun t h1 h2 => absurd h2 (by push_cast; /-> ⊢ ¬t * 1099511627776 < 0 -/ linarith)

theorem upto_next {a b : ℕ} (h : D.Upto a) (q n : ℕ) (e : (Nat.ble b (a + 2 * n * q) && D.cell a q n) = true) : D.Upto b := by
  simp only [cell, nowB_eq, Bool.and_eq_true, List.all_eq_true, List.mem_range, Nat.ble_eq] at e
  refine fun t t0 t2 => (lt_or_ge _ _).elim (h t t0) fun t1 Z₀ Z₁ Y₀ Y₁ h1 h2 h3 h4 => ?_
  --> t : ℝ;  t0 : 0 ≤ t;  t2 : t * ↑1099511627776 < ↑b;  t1 : ↑a ≤ t * ↑1099511627776;  Z₀ Z₁ Y₀ Y₁ : ℝ
  --> h1 : |Z₀ - lval t D.Z₀| ≤ 0.5 ^ 24;  h2 : |Z₁ - lval t D.Z₁| ≤ 0.5 ^ 24
  --> h3 : |Y₀ - lval t D.Y₀| ≤ 0.5 ^ 24;  h4 : |Y₁ - lval t D.Y₁| ≤ 0.5 ^ 24
  --> ⊢ ChartOk D.k D.χ (lval t D.P) (lval t D.Q) (D.H t) (D.pt t Z₀ Z₁ Y₀ Y₁) ∧ Pt.Safe (↑D.L) (D.pt t Z₀ Z₁ Y₀ Y₁)
  have t2 := t2.trans_le (Nat.cast_le.2 e.1)
  --> t2 : t * ↑1099511627776 < ↑(a + 2 * n * q)
  have hb : Ball.Has S₀ ⟨Int.ofNat (a + n * q), n * q⟩ t := abs_le.2 (by
    --> ⊢ -↑{ m := Int.ofNat (a + n * q), r := n * q }.r ≤ t * ↑1099511627776 - ↑{ m := Int.ofNat (a + n * q), r := n * q }.m ∧ t * ↑1099511627776 - ↑{ m := Int.ofNat (a + n * q), r := n * q }.m ≤ ↑{ m := Int.ofNat (a + n * q), r := n * q }.r
    simp only [Int.ofNat_eq_natCast]; push_cast at t1 t2 ⊢; /-> t1 : ↑a ≤ t * 1099511627776;  t2 : t * 1099511627776 < ↑a + 2 * ↑n * ↑q  ⊢ -(↑n * ↑q) ≤ t * 1099511627776 - (↑a + ↑n * ↑q) ∧ t * 1099511627776 - (↑a + ↑n * ↑q) ≤ ↑n * ↑q -/ constructor <;> linarith only [t1, t2])
  obtain ⟨j, hj, hc⟩ : ∃ j < n, Ball.Has S₀ ⟨Int.ofNat (a + (2 * j + 1) * q), q⟩ t := by
    clear hb e
    induction n with
    --> t2 : t * ↑1099511627776 < ↑(a + 2 * 0 * q)
    --> ⊢ ∃ j < 0, Ball.Has 1099511627776 { m := Int.ofNat (a + (2 * j + 1) * q), r := q } t
    | zero => exact absurd (by simpa using t2) (not_lt.2 t1)
    | succ n ih =>
      --> ih : t * ↑1099511627776 < ↑(a + 2 * n * q) → ∃ j < n, Ball.Has 1099511627776 { m := Int.ofNat (a + (2 * j + 1) * q), r := q } t
      --> t2 : t * ↑1099511627776 < ↑(a + 2 * (n + 1) * q)
      --> ⊢ ∃ j < n + 1, Ball.Has 1099511627776 { m := Int.ofNat (a + (2 * j + 1) * q), r := q } t
      rcases lt_or_ge (t * (S₀ : ℕ)) (a + 2 * n * q : ℕ) with t3 | t3
      --> t3 : t * ↑1099511627776 < ↑(a + 2 * n * q)
      · obtain ⟨j, hj, hc⟩ := ih t3; /-> j : ℕ;  hj : j < n;  hc : Ball.Has 1099511627776 { m := Int.ofNat (a + (2 * j + 1) * q), r := q } t -/ exact ⟨j, by omega, hc⟩
      --> t3 : ↑(a + 2 * n * q) ≤ t * ↑1099511627776
      · refine ⟨n, by omega, abs_le.2 ?_⟩
        --> ⊢ -↑{ m := Int.ofNat (a + (2 * n + 1) * q), r := q }.r ≤ t * ↑1099511627776 - ↑{ m := Int.ofNat (a + (2 * n + 1) * q), r := q }.m ∧ t * ↑1099511627776 - ↑{ m := Int.ofNat (a + (2 * n + 1) * q), r := q }.m ≤ ↑{ m := Int.ofNat (a + (2 * n + 1) * q), r := q }.r
        simp only [Int.ofNat_eq_natCast]; push_cast at t2 t3 ⊢; /-> t2 : t * 1099511627776 < ↑a + 2 * (↑n + 1) * ↑q;  t3 : ↑a + 2 * ↑n * ↑q ≤ t * 1099511627776  ⊢ -↑q ≤ t * 1099511627776 - (↑a + (2 * ↑n + 1) * ↑q) ∧ t * 1099511627776 - (↑a + (2 * ↑n + 1) * ↑q) ≤ ↑q -/ constructor <;> linarith only [t2, t3]
  obtain ⟨ch, C₁, e₁, near⟩ := D.onPart_has hb hb e.2.1 h1 h2 h3 h4
  --> ch : Fm.Holds (D.reals t [Z₀, Z₁, Y₀, Y₁]) Ex.chart;  C₁ : List Ball
  --> e₁ : (Fm.check 1099511627776 C₁ Ex.good && (Ex.lip 1099511627776 C₁ D.L Ex.F && Ex.lip 1099511627776 C₁ D.L Ex.L)) = true
  --> near : ∀ (B : Pt), Pt.Near (1 / 2 ^ 30) (D.pt t Z₀ Z₁ Y₀ Y₁) B → List.Forall₂ (Ball.Has 1099511627776) C₁ [B.s, B.x, B.u, B.w, B.φ, B.ψ]
  obtain ⟨-, C₂, e₂, near₂⟩ := D.onPart_has hb hc (e.2.2 j hj) h1 h2 h3 h4
  --> C₂ : List Ball;  e₂ : Fm.check 1099511627776 C₂ Ex.delicate = true
  --> near₂ : ∀ (B : Pt), Pt.Near (1 / 2 ^ 30) (D.pt t Z₀ Z₁ Y₀ Y₁) B → List.Forall₂ (Ball.Has 1099511627776) C₂ [B.s, B.x, B.u, B.w, B.φ, B.ψ]
  simp only [Bool.and_eq_true] at e₁
  --> e₁ : Fm.check 1099511627776 C₁ Ex.good = true ∧ Ex.lip 1099511627776 C₁ D.L Ex.F = true ∧ Ex.lip 1099511627776 C₁ D.L Ex.L = true
  refine ⟨ch, fun B hB => ⟨?_, fun C d hC nr => ?_⟩⟩
  --> B : Pt;  hB : Pt.Near (1 / 2 ^ 30) (D.pt t Z₀ Z₁ Y₀ Y₁) B  ⊢ B.Good
  · obtain ⟨g1, g2, g3, g4, g5, g6, g7, g8, g9, g10, g11, g12⟩ := Fm.sound (near B hB) e₁.1
    --> g1 : Fm.rec (fun a b => Ex.val [B.s, B.x, B.u, B.w, B.φ, B.ψ] a < Ex.val [B.s, B.x, B.u, B.w, B.φ, B.ψ] b) (fun x x_1 p q => p ∧ q) (fun x x_1 p q => p ∨ q) (Fm.lt Ex.zero Ex.A)
    --> g2 : Fm.rec (fun a b => Ex.val [B.s, B.x, B.u, B.w, B.φ, B.ψ] a < Ex.val [B.s, B.x, B.u, B.w, B.φ, B.ψ] b) (fun x x_1 p q => p ∧ q) (fun x x_1 p q => p ∨ q) (Fm.lt Ex.zero Ex.m)
    --> g3 : Fm.rec (fun a b => Ex.val [B.s, B.x, B.u, B.w, B.φ, B.ψ] a < Ex.val [B.s, B.x, B.u, B.w, B.φ, B.ψ] b) (fun x x_1 p q => p ∧ q) (fun x x_1 p q => p ∨ q) (Fm.lt Ex.zero Ex.φ)
    --> g4 : Fm.rec (fun a b => Ex.val [B.s, B.x, B.u, B.w, B.φ, B.ψ] a < Ex.val [B.s, B.x, B.u, B.w, B.φ, B.ψ] b) (fun x x_1 p q => p ∧ q) (fun x x_1 p q => p ∨ q) (Fm.lt Ex.zero Ex.E)
    --> g5 : Fm.rec (fun a b => Ex.val [B.s, B.x, B.u, B.w, B.φ, B.ψ] a < Ex.val [B.s, B.x, B.u, B.w, B.φ, B.ψ] b) (fun x x_1 p q => p ∧ q) (fun x x_1 p q => p ∨ q) (Fm.lt Ex.zero Ex.b)
    --> g6 : Fm.rec (fun a b => Ex.val [B.s, B.x, B.u, B.w, B.φ, B.ψ] a < Ex.val [B.s, B.x, B.u, B.w, B.φ, B.ψ] b) (fun x x_1 p q => p ∧ q) (fun x x_1 p q => p ∨ q) (Fm.lt Ex.zero Ex.a)
    --> g7 : Fm.rec (fun a b => Ex.val [B.s, B.x, B.u, B.w, B.φ, B.ψ] a < Ex.val [B.s, B.x, B.u, B.w, B.φ, B.ψ] b) (fun x x_1 p q => p ∧ q) (fun x x_1 p q => p ∨ q) (Fm.lt Ex.zero Ex.k)
    --> g8 : Fm.rec (fun a b => Ex.val [B.s, B.x, B.u, B.w, B.φ, B.ψ] a < Ex.val [B.s, B.x, B.u, B.w, B.φ, B.ψ] b) (fun x x_1 p q => p ∧ q) (fun x x_1 p q => p ∨ q) (Fm.lt Ex.zero Ex.N)
    --> g9 : Fm.rec (fun a b => Ex.val [B.s, B.x, B.u, B.w, B.φ, B.ψ] a < Ex.val [B.s, B.x, B.u, B.w, B.φ, B.ψ] b) (fun x x_1 p q => p ∧ q) (fun x x_1 p q => p ∨ q) (Fm.lt Ex.N (Ex.num 8 * Ex.s))
    --> g10 : Fm.rec (fun a b => Ex.val [B.s, B.x, B.u, B.w, B.φ, B.ψ] a < Ex.val [B.s, B.x, B.u, B.w, B.φ, B.ψ] b) (fun x x_1 p q => p ∧ q) (fun x x_1 p q => p ∨ q) (Fm.lt (Ex.num 100 * Ex.F + Ex.one) Ex.zero)
    --> g11 : Fm.rec (fun a b => Ex.val [B.s, B.x, B.u, B.w, B.φ, B.ψ] a < Ex.val [B.s, B.x, B.u, B.w, B.φ, B.ψ] b) (fun x x_1 p q => p ∧ q) (fun x x_1 p q => p ∨ q) (Fm.lt (Ex.u * Ex.u + Ex.w * Ex.w + Ex.φ * Ex.φ + Ex.ψ * Ex.ψ + Ex.L * Ex.L) (Ex.num 100000000))
    --> g12 : Fm.rec (fun a b => Ex.val [B.s, B.x, B.u, B.w, B.φ, B.ψ] a < Ex.val [B.s, B.x, B.u, B.w, B.φ, B.ψ] b) (fun x x_1 p q => p ∧ q) (fun x x_1 p q => p ∨ q) ((Fm.lt Ex.zero Ex.J).or ((Fm.lt Ex.zero Ex.β).and ((Fm.lt Ex.β (Ex.num 8 * Ex.x)).and (Fm.lt (Ex.x * Ex.m * Ex.m * Ex.k / Ex.b + Ex.num 2000 * Ex.J') Ex.zero))))
    exact ⟨g1, g2, g3, g4, g5, g6, g7, g8, g9, g10, g11, Fm.sound (near₂ B hB) e₂, g12⟩
  --> B : Pt;  hB : Pt.Near (1 / 2 ^ 30) (D.pt t Z₀ Z₁ Y₀ Y₁) B;  C : Pt;  d : ℝ
  --> hC : Pt.Near (1 / 2 ^ 30) (D.pt t Z₀ Z₁ Y₀ Y₁) C;  nr : Pt.Near d C B
  --> ⊢ |B.F - C.F| ≤ ↑D.L * d ∧ |B.L - C.L| ≤ ↑D.L * d
  have lip : ∀ f : Ex, f.lip S₀ C₁ D.L = true →
      |f.val [B.s, B.x, B.u, B.w, B.φ, B.ψ] - f.val [C.s, C.x, C.u, C.w, C.φ, C.ψ]| ≤ D.L * d := fun f hf => by
    --> f : Ex;  hf : Ex.lip 1099511627776 C₁ D.L f = true
    --> ⊢ |Ex.val [B.s, B.x, B.u, B.w, B.φ, B.ψ] f - Ex.val [C.s, C.x, C.u, C.w, C.φ, C.ψ] f| ≤ ↑D.L * d
    obtain ⟨n1, n2, n3, n4, n5, n6⟩ := nr
    --> n1 : B.s = C.s;  n2 : B.x = C.x;  n3 : |B.u - C.u| ≤ d;  n4 : |B.w - C.w| ≤ d;  n5 : |B.φ - C.φ| ≤ d
    --> n6 : |B.ψ - C.ψ| ≤ d
    refine ge_of_tendsto (x := nhdsWithin d (Set.Ioi d)) (continuous_const_mul (D.L : ℝ)).continuousWithinAt
      (eventually_nhdsWithin_of_forall fun d' (hd : d < d') => Ex.lip_le (near B hB) (near C hC) (((abs_nonneg _).trans n3).trans_lt hd) (fun i => ?_) hf)
    --> d' : ℝ;  hd : d < d';  i : ℕ
    --> ⊢ |[B.s, B.x, B.u, B.w, B.φ, B.ψ].getD i 0 - [C.s, C.x, C.u, C.w, C.φ, C.ψ].getD i 0| ≤ if i < 2 then 0 else d'
    have := (abs_nonneg _).trans n3
    --> this : 0 ≤ d
    rcases i with _ | _ | _ | _ | _ | _ | i <;> simp [n1, n2] <;> linarith
  exact ⟨lip _ e₁.2.1, lip _ e₁.2.2⟩

def final (S n₀ n₁ tm : ℕ) (V : ℕ → ℤ) (pi lo hi : Ball) : Bool :=
  nowL (D.balls S (.frac S (V 4) S) (.frac S (V 4) S) [(Ball.frac S (V 0) S).widen (2 ^ 241 * n₀), (Ball.frac S (V 1) S).widen (2 ^ 241 * n₀),
    (Ball.frac S (V 2) S).widen (2 ^ 241 * n₁), (Ball.frac S (V 3) S).widen (2 ^ 241 * n₁),
    .frac S (2 ^ 160 * (2 ^ 130 * n₀) : ℕ) S, .frac S tm 1048576]) fun B => (Ex.edge D.L).check S B && withPt S B fun x u _ φ ψ =>
    nowL [.frac S D.sn D.sd, x.widen (2 ^ 190 * (2 ^ 130 * n₀)), u.widen (2 ^ 190 * (2 ^ 130 * n₀)), ⟨Int.ofNat S, 0⟩,
      φ.widen (2 ^ 161 * (2 ^ 131 * n₁)), ψ.widen (2 ^ 161 * (2 ^ 131 * n₁)), pi, lo, hi] (Ex.between.check S)

/-- The last step, given that the approximate solution has an exact one near it. -/
theorem conclude {S n₀ n₁ tm : ℕ} [NeZero S] {V : ℕ → ℤ} {pi lo hi : Ball} {η₀ η₁ Mlo Mhi Z₀ Z₁ Y₀ Y₁ : ℝ} (hs : D.s = stiffness)
    (h : D.final S n₀ n₁ tm V pi lo hi = true) (hpi : pi.Has S Real.pi) (hlo : lo.Has S Mlo) (hhi : hi.Has S Mhi) (M0 : 0 ≤ Mhi)
    (e₀ : η₀ * S = n₀) (e₁ : η₁ * S = n₁) (η0 : 0 ≤ η₀) (η01 : 2 ^ 171 * η₀ ≤ η₁) (η1 : 2 ^ 160 * (2 ^ 131 * η₁) ≤ 1 / 2 ^ 30)
    (v₀ : |Z₀ - V 0 / S| ≤ 2 ^ 240 * η₀ + 2 ^ 240 * η₀) (v₁ : |Z₁ - V 1 / S| ≤ 2 ^ 240 * η₀ + 2 ^ 240 * η₀)
    (v₂ : |Y₀ - V 2 / S| ≤ 2 ^ 240 * η₀ + 2 ^ 240 * η₁) (v₃ : |Y₁ - V 3 / S| ≤ 2 ^ 240 * η₀ + 2 ^ 240 * η₁)
    (track : let T : ℝ := V 4 / S; let A := D.pt T Z₀ Z₁ Y₀ Y₁
      0 < D.s → 0 < D.k → 0 < D.χ → 0 < T → (0 : ℝ) < D.L → T < (tm : ℤ) / (1048576 : ℕ) → 1 / 20 ≤ A.x → A.x ≤ 1 → D.L * A.x ≤ 50 →
      ∃ E, Track D.s A.x E ∧ |(E A.x).u - A.u| ≤ 2 ^ 160 * (2 ^ 130 * η₀) ∧ |(E A.x).w - A.w| ≤ 2 ^ 160 * (2 ^ 130 * η₀) ∧
        |(E A.x).φ - A.φ| ≤ 2 ^ 160 * (2 ^ 131 * η₁) ∧ |(E A.x).ψ - A.ψ| ≤ 2 ^ 160 * (2 ^ 131 * η₁)) :
    Claim (-Mhi) ∧ ¬Claim (-Mlo) := by
  have S0 : (0 : ℝ) < S := Nat.cast_pos.2 (NeZero.pos S)
  have wd : ∀ {b : Ball} {y z} (d : ℝ) (r : ℕ), b.Has S y → |z - y| ≤ d → d * S = r → (b.widen r).Has S z := fun d r hb h e =>
    hb.widen ((mul_le_mul_of_nonneg_right h S0.le).trans e.le)
  have fr := fun n => Ball.has_frac S n (NeZero.pos S)
  --> fr : ∀ (n : ℤ), Ball.Has S (Ball.frac S n S) (↑n / ↑S)
  have w₀ := fun {z : ℝ} j (h : |z - V j / S| ≤ 2 ^ 240 * η₀ + 2 ^ 240 * η₀) =>
    wd (z := z) (2 ^ 241 * η₀) (2 ^ 241 * n₀) (fr (V j)) (by linarith only [h]) (by push_cast; linarith only [e₀])
  --> w₀ : ∀ {z : ℝ} (j : ℕ), |z - ↑(V j) / ↑S| ≤ 2 ^ 240 * η₀ + 2 ^ 240 * η₀ → Ball.Has S ((Ball.frac S (V j) S).widen (2 ^ 241 * n₀)) z
  have w₁ := fun {z : ℝ} j (h : |z - V j / S| ≤ 2 ^ 240 * η₀ + 2 ^ 240 * η₁) =>
    wd (z := z) (2 ^ 241 * η₁) (2 ^ 241 * n₁) (fr (V j)) (by linarith only [h, η0, η01]) (by push_cast; linarith only [e₁])
  --> w₁ : ∀ {z : ℝ} (j : ℕ), |z - ↑(V j) / ↑S| ≤ 2 ^ 240 * η₀ + 2 ^ 240 * η₁ → Ball.Has S ((Ball.frac S (V j) S).widen (2 ^ 241 * n₁)) z
  have he := fr (2 ^ 160 * (2 ^ 130 * n₀) : ℕ)
  --> he : Ball.Has S (Ball.frac S (↑(2 ^ 160 * (2 ^ 130 * n₀))) S) (↑↑(2 ^ 160 * (2 ^ 130 * n₀)) / ↑S)
  rw [show (((2 ^ 160 * (2 ^ 130 * n₀) : ℕ) : ℤ) : ℝ) / S = 2 ^ 160 * (2 ^ 130 * η₀) by
    rw [div_eq_iff S0.ne']; push_cast; linarith only [e₀]] at he
  --> he : Ball.Has S (Ball.frac S (↑(2 ^ 160 * (2 ^ 130 * n₀))) S) (2 ^ 160 * (2 ^ 130 * η₀))
  have has := D.balls_has (fr (V 4)) (fr (V 4)) (.cons (w₀ 0 v₀) <| .cons (w₀ 1 v₁) <| .cons (w₁ 2 v₂) <| .cons (w₁ 3 v₃) <| .cons he <|
    .cons (Ball.has_frac S tm (d := 1048576) (by norm_num)) .nil)
  --> has : List.Forall₂ (Ball.Has S) (D.balls S (Ball.frac S (V 4) S) (Ball.frac S (V 4) S) [(Ball.frac S (V 0) S).widen (2 ^ 241 * n₀), (Ball.frac S (V 1) S).widen (2 ^ 241 * n₀), (Ball.frac S (V 2) S).widen (2 ^ 241 * n₁), (Ball.frac S (V 3) S).widen (2 ^ 241 * n₁), Ball.frac S (↑(2 ^ 160 * (2 ^ 130 * n₀))) S, Ball.frac S (↑tm) 1048576]) (D.reals (↑(V 4) / ↑S) [Z₀, Z₁, Y₀, Y₁, 2 ^ 160 * (2 ^ 130 * η₀), ↑↑tm / ↑1048576])
  rw [final, nowL_eq, Bool.and_eq_true] at h
  obtain ⟨x, u, w, φ, ψ, hx, hu, -, hφ, hψ, e⟩ := withPt_has has h.2
  --> x u w φ ψ : Ball
  --> hx : Ball.Has S x (Ex.val (D.reals (↑(V 4) / ↑S) [Z₀, Z₁, Y₀, Y₁, 2 ^ 160 * (2 ^ 130 * η₀), ↑↑tm / ↑1048576]) Ex.cx)
  --> hu : Ball.Has S u (Ex.val (D.reals (↑(V 4) / ↑S) [Z₀, Z₁, Y₀, Y₁, 2 ^ 160 * (2 ^ 130 * η₀), ↑↑tm / ↑1048576]) (Ex.cu 8))
  --> hφ : Ball.Has S φ (Ex.val (D.reals (↑(V 4) / ↑S) [Z₀, Z₁, Y₀, Y₁, 2 ^ 160 * (2 ^ 130 * η₀), ↑↑tm / ↑1048576]) (Ex.cu 10))
  --> hψ : Ball.Has S ψ (Ex.val (D.reals (↑(V 4) / ↑S) [Z₀, Z₁, Y₀, Y₁, 2 ^ 160 * (2 ^ 130 * η₀), ↑↑tm / ↑1048576]) (Ex.cw 10 11))
  --> e : (nowL [Ball.frac S D.sn D.sd, x.widen (2 ^ 190 * (2 ^ 130 * n₀)), u.widen (2 ^ 190 * (2 ^ 130 * n₀)), { m := Int.ofNat S, r := 0 }, φ.widen (2 ^ 161 * (2 ^ 131 * n₁)), ψ.widen (2 ^ 161 * (2 ^ 131 * n₁)), pi, lo, hi] fun B => Fm.check S B Ex.between) = true
  rw [nowL_eq] at e
  --> e : Fm.check S … Ex.between = true
  obtain ⟨c1, c2, c3, c4, c5, c6, c7, c8, c9, c10, c11⟩ := Fm.sound has h.1
  --> c1 : Fm.rec (fun a b => Ex.val (D.reals (↑(V 4) / ↑S) [Z₀, Z₁, Y₀, Y₁, 2 ^ 160 * (2 ^ 130 * η₀), ↑↑tm / ↑1048576]) a < Ex.val (D.reals (↑(V 4) / ↑S) [Z₀, Z₁, Y₀, Y₁, 2 ^ 160 * (2 ^ 130 * η₀), ↑↑tm / ↑1048576]) b) (fun x x_1 p q => p ∧ q) (fun x x_1 p q => p ∨ q) (Fm.lt Ex.zero (Ex.var 3))
  --> c2 : Fm.rec (fun a b => Ex.val (D.reals (↑(V 4) / ↑S) [Z₀, Z₁, Y₀, Y₁, 2 ^ 160 * (2 ^ 130 * η₀), ↑↑tm / ↑1048576]) a < Ex.val (D.reals (↑(V 4) / ↑S) [Z₀, Z₁, Y₀, Y₁, 2 ^ 160 * (2 ^ 130 * η₀), ↑↑tm / ↑1048576]) b) (fun x x_1 p q => p ∧ q) (fun x x_1 p q => p ∨ q) (Fm.lt (Ex.var 3) (Ex.var 13))
  --> c3 : Fm.rec (fun a b => Ex.val (D.reals (↑(V 4) / ↑S) [Z₀, Z₁, Y₀, Y₁, 2 ^ 160 * (2 ^ 130 * η₀), ↑↑tm / ↑1048576]) a < Ex.val (D.reals (↑(V 4) / ↑S) [Z₀, Z₁, Y₀, Y₁, 2 ^ 160 * (2 ^ 130 * η₀), ↑↑tm / ↑1048576]) b) (fun x x_1 p q => p ∧ q) (fun x x_1 p q => p ∨ q) (Fm.lt (Ex.one / Ex.num 20) Ex.cx)
  --> c4 : Fm.rec (fun a b => Ex.val (D.reals (↑(V 4) / ↑S) [Z₀, Z₁, Y₀, Y₁, 2 ^ 160 * (2 ^ 130 * η₀), ↑↑tm / ↑1048576]) a < Ex.val (D.reals (↑(V 4) / ↑S) [Z₀, Z₁, Y₀, Y₁, 2 ^ 160 * (2 ^ 130 * η₀), ↑↑tm / ↑1048576]) b) (fun x x_1 p q => p ∧ q) (fun x x_1 p q => p ∨ q) (Fm.lt Ex.cx Ex.one)
  --> c5 : Fm.rec (fun a b => Ex.val (D.reals (↑(V 4) / ↑S) [Z₀, Z₁, Y₀, Y₁, 2 ^ 160 * (2 ^ 130 * η₀), ↑↑tm / ↑1048576]) a < Ex.val (D.reals (↑(V 4) / ↑S) [Z₀, Z₁, Y₀, Y₁, 2 ^ 160 * (2 ^ 130 * η₀), ↑↑tm / ↑1048576]) b) (fun x x_1 p q => p ∧ q) (fun x x_1 p q => p ∨ q) (Fm.lt (Ex.num D.L * Ex.cx) (Ex.num 50))
  --> c6 : Fm.rec (fun a b => Ex.val (D.reals (↑(V 4) / ↑S) [Z₀, Z₁, Y₀, Y₁, 2 ^ 160 * (2 ^ 130 * η₀), ↑↑tm / ↑1048576]) a < Ex.val (D.reals (↑(V 4) / ↑S) [Z₀, Z₁, Y₀, Y₁, 2 ^ 160 * (2 ^ 130 * η₀), ↑↑tm / ↑1048576]) b) (fun x x_1 p q => p ∧ q) (fun x x_1 p q => p ∨ q) (Fm.lt (Ex.cw 8 9 + Ex.var 12) Ex.one)
  --> c7 : Fm.rec (fun a b => Ex.val (D.reals (↑(V 4) / ↑S) [Z₀, Z₁, Y₀, Y₁, 2 ^ 160 * (2 ^ 130 * η₀), ↑↑tm / ↑1048576]) a < Ex.val (D.reals (↑(V 4) / ↑S) [Z₀, Z₁, Y₀, Y₁, 2 ^ 160 * (2 ^ 130 * η₀), ↑↑tm / ↑1048576]) b) (fun x x_1 p q => p ∧ q) (fun x x_1 p q => p ∨ q) (Fm.lt Ex.one (Ex.cw 8 9 + Ex.num 7 * Ex.var 12))
  --> c8 : Fm.rec (fun a b => Ex.val (D.reals (↑(V 4) / ↑S) [Z₀, Z₁, Y₀, Y₁, 2 ^ 160 * (2 ^ 130 * η₀), ↑↑tm / ↑1048576]) a < Ex.val (D.reals (↑(V 4) / ↑S) [Z₀, Z₁, Y₀, Y₁, 2 ^ 160 * (2 ^ 130 * η₀), ↑↑tm / ↑1048576]) b) (fun x x_1 p q => p ∧ q) (fun x x_1 p q => p ∨ q) (Fm.lt Ex.zero Ex.s)
  --> c9 : Fm.rec (fun a b => Ex.val (D.reals (↑(V 4) / ↑S) [Z₀, Z₁, Y₀, Y₁, 2 ^ 160 * (2 ^ 130 * η₀), ↑↑tm / ↑1048576]) a < Ex.val (D.reals (↑(V 4) / ↑S) [Z₀, Z₁, Y₀, Y₁, 2 ^ 160 * (2 ^ 130 * η₀), ↑↑tm / ↑1048576]) b) (fun x x_1 p q => p ∧ q) (fun x x_1 p q => p ∨ q) (Fm.lt Ex.zero (Ex.var 1))
  --> c10 : Fm.rec (fun a b => Ex.val (D.reals (↑(V 4) / ↑S) [Z₀, Z₁, Y₀, Y₁, 2 ^ 160 * (2 ^ 130 * η₀), ↑↑tm / ↑1048576]) a < Ex.val (D.reals (↑(V 4) / ↑S) [Z₀, Z₁, Y₀, Y₁, 2 ^ 160 * (2 ^ 130 * η₀), ↑↑tm / ↑1048576]) b) (fun x x_1 p q => p ∧ q) (fun x x_1 p q => p ∨ q) (Fm.lt Ex.zero (Ex.var 2))
  --> c11 : Fm.rec (fun a b => Ex.val (D.reals (↑(V 4) / ↑S) [Z₀, Z₁, Y₀, Y₁, 2 ^ 160 * (2 ^ 130 * η₀), ↑↑tm / ↑1048576]) a < Ex.val (D.reals (↑(V 4) / ↑S) [Z₀, Z₁, Y₀, Y₁, 2 ^ 160 * (2 ^ 130 * η₀), ↑↑tm / ↑1048576]) b) (fun x x_1 p q => p ∧ q) (fun x x_1 p q => p ∨ q) (Fm.lt Ex.zero (Ex.num D.L))
  obtain ⟨E, tr, a1, a2, a3, a4⟩ := track c8 c9 c10 c1 c11 c2 (le_of_lt c3) (le_of_lt c4) (le_of_lt c5)
  --> E : ℝ → Pt;  tr : Track D.s (D.pt (↑(V 4) / ↑S) Z₀ Z₁ Y₀ Y₁).x E
  --> a1 : |(E (D.pt (↑(V 4) / ↑S) Z₀ Z₁ Y₀ Y₁).x).u - (D.pt (↑(V 4) / ↑S) Z₀ Z₁ Y₀ Y₁).u| ≤ 2 ^ 160 * (2 ^ 130 * η₀)
  --> a2 : |(E (D.pt (↑(V 4) / ↑S) Z₀ Z₁ Y₀ Y₁).x).w - (D.pt (↑(V 4) / ↑S) Z₀ Z₁ Y₀ Y₁).w| ≤ 2 ^ 160 * (2 ^ 130 * η₀)
  --> a3 : |(E (D.pt (↑(V 4) / ↑S) Z₀ Z₁ Y₀ Y₁).x).φ - (D.pt (↑(V 4) / ↑S) Z₀ Z₁ Y₀ Y₁).φ| ≤ 2 ^ 160 * (2 ^ 131 * η₁)
  --> a4 : |(E (D.pt (↑(V 4) / ↑S) Z₀ Z₁ Y₀ Y₁).x).ψ - (D.pt (↑(V 4) / ↑S) Z₀ Z₁ Y₀ Y₁).ψ| ≤ 2 ^ 160 * (2 ^ 131 * η₁)
  set A := D.pt (V 4 / S) Z₀ Z₁ Y₀ Y₁
  have c6 : A.w + 2 ^ 160 * (2 ^ 130 * η₀) < 1 := c6
  have c7 : 1 < A.w + 7 * (2 ^ 160 * (2 ^ 130 * η₀)) := c7
  obtain ⟨y, hy, w1, b1, b2, b3, b4⟩ := tr.surface (η := 8 * (2 ^ 160 * (2 ^ 130 * η₀))) (le_of_lt c3) (by linarith only [η0, η01, η1])
    (by linarith only [c6, (abs_le.1 a2).2]) (by linarith only [c7, (abs_le.1 a2).1])
  --> y : ℝ;  hy : y ∈ Set.Ioo 0 A.x;  w1 : (E y).w = 1
  --> b1 : |A.x - y| ≤ 2 ^ 26 * (8 * (2 ^ 160 * (2 ^ 130 * η₀)))
  --> b2 : |(E A.x).u - (E y).u| ≤ 2 ^ 26 * (8 * (2 ^ 160 * (2 ^ 130 * η₀)))
  --> b3 : |(E A.x).φ - (E y).φ| ≤ 2 ^ 26 * (8 * (2 ^ 160 * (2 ^ 130 * η₀)))
  --> b4 : |(E A.x).ψ - (E y).ψ| ≤ 2 ^ 26 * (8 * (2 ^ 160 * (2 ^ 130 * η₀)))
  rw [abs_sub_comm] at b1 b2 b3 b4
  --> b1 : |y - A.x| ≤ 2 ^ 26 * (8 * (2 ^ 160 * (2 ^ 130 * η₀)))
  --> b2 : |(E y).u - (E A.x).u| ≤ 2 ^ 26 * (8 * (2 ^ 160 * (2 ^ 130 * η₀)))
  --> b3 : |(E y).φ - (E A.x).φ| ≤ 2 ^ 26 * (8 * (2 ^ 160 * (2 ^ 130 * η₀)))
  --> b4 : |(E y).ψ - (E A.x).ψ| ≤ 2 ^ 26 * (8 * (2 ^ 160 * (2 ^ 130 * η₀)))
  have r₀ : 2 ^ 190 * (2 ^ 130 * η₀) * S = (2 ^ 190 * (2 ^ 130 * n₀) : ℕ) := by push_cast; /-> ⊢ 2 ^ 190 * (2 ^ 130 * η₀) * ↑S = 1569275433846670190958947355801916604025588861116008628224 * (1361129467683753853853498429727072845824 * ↑n₀) -/ linarith only [e₀]
  have r₁ : 2 ^ 161 * (2 ^ 131 * η₁) * S = (2 ^ 161 * (2 ^ 131 * n₁) : ℕ) := by push_cast; /-> ⊢ 2 ^ 161 * (2 ^ 131 * η₁) * ↑S = 2923003274661805836407369665432566039311865085952 * (2722258935367507707706996859454145691648 * ↑n₁) -/ linarith only [e₁]
  have fin := Fm.sound (X := [(E y).s, (E y).x, (E y).u, (E y).w, (E y).φ, (E y).ψ, Real.pi, Mlo, Mhi])
    (.cons (by rw [tr.hs]; exact Ball.has_frac _ _ D.pos.1) <|
     .cons (wd (y := A.x) _ _ hx (by rw [tr.hx]; linarith only [b1, η0]) r₀) <|
     .cons (wd (y := A.u) _ _ hu ((abs_sub_le _ (E A.x).u _).trans (by linarith only [a1, b2, η0])) r₀) <|
     .cons (by simp [w1, Ball.Has]) <|
     .cons (wd (y := A.φ) _ _ hφ ((abs_sub_le _ (E A.x).φ _).trans (by linarith only [a3, b3, η0, η01])) r₁) <|
     .cons (wd (y := A.ψ) _ _ hψ ((abs_sub_le _ (E A.x).ψ _).trans (by linarith only [a4, b4, η0, η01])) r₁) <|
     .cons hpi <| .cons hlo <| .cons hhi .nil) e
  --> fin : Fm.Holds [(E y).s, (E y).x, (E y).u, (E y).w, (E y).φ, (E y).ψ, Real.pi, Mlo, Mhi] Ex.between
  have f1 : (E y).J < 0 := fin.1
  have f2 : 32 * Real.pi * (Mlo * Mlo) < (1 + (E y).s) * (E y).x * ((E y).x * (E y).m * ((E y).x * (E y).m)) := fin.2.1
  have f3 : (1 + (E y).s) * (E y).x * ((E y).x * (E y).m * ((E y).x * (E y).m)) + 1000 * ((E y).x * (E y).J * ((E y).x * (E y).J)) <
    32 * Real.pi * (Mhi * Mhi) := fin.2.2
  rw [tr.hs, tr.hx] at f2 f3
  --> f2 : 32 * Real.pi * (Mlo * Mlo) < (1 + D.s) * y * (y * (E y).m * (y * (E y).m))
  --> f3 : (1 + D.s) * y * (y * (E y).m * (y * (E y).m)) + 1000 * (y * (E y).J * (y * (E y).J)) < 32 * Real.pi * (Mhi * Mhi)
  have p0 : 0 < 32 * Real.pi := by positivity
  constructor
  --> ⊢ Claim (-Mhi)
  · intro R m p ε star
    --> R : ℝ;  m p ε : ℝ → ℝ;  star : IsStar R m p ε  ⊢ -Mhi ≤ -m R
    have := tr.upper hs hy w1 f1.le star
    --> this : 32 * Real.pi * m R ^ 2 ≤ (E y).H + 1000 * (y * (E y).J) ^ 2
    have b0 := (tr.good y (Set.Ioo_subset_Icc_self hy)).2.2.2.2.1
    --> b0 : 0 < (E y).b
    rw [show (E y).H = (1 + D.s) * y ^ 3 * (E y).m ^ 2 by simp only [Pt.H, Pt.a, Pt.p, w1, tr.hs, tr.hx]; field_simp; ring] at this
    --> this : 32 * Real.pi * m R ^ 2 ≤ (1 + D.s) * y ^ 3 * (E y).m ^ 2 + 1000 * (y * (E y).J) ^ 2
    exact neg_le_neg (le_of_sq_le_sq (le_of_mul_le_mul_left (by linarith only [this, f3]) p0) M0)
  --> ⊢ ¬Claim (-Mlo)
  · obtain ⟨R, m, p, ε, star, m0, eq⟩ := tr.lower hs hy w1
    --> R : ℝ;  m p ε : ℝ → ℝ;  star : IsStar R m p ε;  m0 : 0 < m R
    --> eq : 32 * Real.pi * m R ^ 2 = (1 + D.s) * y ^ 3 * (E y).m ^ 2
    intro c
    --> c : Claim (-Mlo)  ⊢ False
    have := mul_le_mul_of_nonneg_left (pow_le_pow_left₀ m0.le (neg_le_neg_iff.1 (c R m p ε star)) 2) p0.le
    --> this : 32 * Real.pi * m R ^ 2 ≤ 32 * Real.pi * Mlo ^ 2
    linarith only [this, eq, f2]

end Setup

theorem half_pow {a b : ℕ} (h : a ≤ b) : (0.5 : ℝ) ^ a * (2 ^ b : ℕ) = (2 ^ (b - a) : ℕ) := by
  push_cast
  --> ⊢ 0.5 ^ a * 2 ^ b = 2 ^ (b - a)
  rw [← pow_mul_pow_sub 2 h, ← mul_assoc, ← mul_pow]; /-> ⊢ (0.5 * 2) ^ a * 2 ^ (b - a) = 2 ^ (b - a) -/ norm_num

theorem decimal_eq (m e : ℕ) : (OfScientific.ofScientific m true e : ℝ) = (m : ℤ) / (10 ^ e : ℕ) := by
  rw [← Rat.cast_ofScientific, ← Rat.ofScientific_eq_ofScientific, Rat.ofScientific_true_def, Rat.mkRat_eq_div]
  --> ⊢ ↑(↑↑(OfNat.ofNat m) / ↑(10 ^ OfNat.ofNat e)) = ↑↑m / ↑(10 ^ e)
  push_cast; /-> ⊢ ↑(OfNat.ofNat m) / 10 ^ OfNat.ofNat e = ↑m / 10 ^ e -/ rfl

end Check

/-! ## The table `T` holds the squares that it should -/
noncomputable section Table
open Finset
namespace Numerics

def sc (i : ℕ) (x : ℝ) (p : ℕ) : ℝ := if p < i then x * T p else 0
def pr (i p q half : ℕ) : ℝ := if p < i then (if q < i then (if half = 1 then T p * T q * 0.5 else T p * T q) else 0) else 0
def iv (i lv j q p : ℕ) : ℝ := if p + 1 < i then Iv lv j q * (if j % 2 = 0 then T p + T (p + 1) else T p - T (p + 1)) else 0
def part (n h : ℕ) (f : ℕ → ℝ) : ℝ := ∑ k ∈ range (cut n (h + 1) - cut n h), f (cut n h + k)
def far (i r m c : ℕ) : ℝ :=
  let f := fun k => pr i (base (k / (m + 1)) + p2 (k % (m + 1)) 1 c) (base (r - k / (m + 1)) + p2 (m - k % (m + 1)) 1 c)
    (if 2 * (k / (m + 1)) = r then 1 else 0)
  if cnt r * (m + 1) < 4 then ∑ k ∈ range (cnt r * (m + 1)), f k else ∑ h ∈ range 8, part (cnt r * (m + 1)) h f
def combine (i r lv l : ℕ) (pos : ℕ → ℕ → ℕ → ℕ) (n c : ℕ) (g : ℕ → ℝ) : ℝ :=
  (∑ h ∈ range 8, (part l h (fun q => iv i lv (n % l) q (base r + pos (n / l) 0 (c + 2 * q)) +
    if n / l = 0 then 0 else iv i lv (n % l + l) q (base r + pos (n / l - 1) 0 (c + 2 * q))) + Dn lv * part l h g)) / Dn lv
def direct (i r l : ℕ) (pos : ℕ → ℕ) (n k : ℕ) : ℝ :=
  if k ≤ n then pr i (base 0 + pos k) (base r + pos (n - k)) (if r = 0 ∧ n - k < l then 1 else 0) else 0
def middle (i r n c : ℕ) : ℝ := combine i r 1 28 p2 n (c * 56) (direct i r 28 (fun k => p1 k 2 c) n)
def near (i r n c : ℕ) : ℝ := combine i r 0 52 p1 n (c * 104) fun k =>
  if c = 0 then direct i r 52 (fun k => p0 k 3) n k else (k * (n - k) : ℕ) * direct i r 52 (fun k => p0 k 3) n k
def once (i r m c : ℕ) : ℝ := if r = 0 ∧ m = 0 then 0 else ∑ h ∈ range 8, part 52 h fun j =>
  sc i (Ev (c % 104) j * ((m * 52 + j) ^ (c / 104) : ℕ)) (base r + p0 (m * 52 + j) 3)
def twice (i r m c : ℕ) : ℝ :=
  let f := fun j => sc i (Ev (c % 56) j) (base r + p1 (m * 28 + j) 2 (c / 56))
  if r = 0 ∧ m = 0 then 0 else ∑ h ∈ range 4, ∑ k ∈ range (min (7 * (h + 1)) 28 - min (7 * h) 28), f (min (7 * h) 28 + k)
def inner (i r : ℕ) (X : ℝ) (m k c : ℕ) : ℝ :=
  if k = 0 then middle i r m c else if k = 2 then once i r m c else if c % 4 < 2 then near i r (m * 52 + c / 4) (c % 4) else X
def outer (i r : ℕ) (X : ℝ) (m o : ℕ) : ℝ :=
  if o < 11648 then far i r m o else if 29120 ≤ o then twice i r m (o - 29120) else
    inner i r X (m * 28 + (o - 11648) / 624) ((o - 11648) % 624 / 208) (o % 208)

theorem T_eq (i : ℕ) : ∃ X, T i = outer i (rowof (i / 40768)) X ((i - base (rowof (i / 40768))) / 40768) ((i - base (rowof (i / 40768))) % 40768) :=
  ⟨_, (T.eq_def i).trans rfl⟩

theorem sum_part (n : ℕ) (f : ℕ → ℝ) : ∑ h ∈ range 8, part n h f = ∑ k ∈ range n, f k := by
  refine (sum_parts f (cut n) (by simp [cut]) (fun h => ?_) 8).trans (by simp [cut])
  --> h : ℕ  ⊢ cut n h ≤ cut n (h + 1)
  unfold cut; gcongr; /-> ⊢ h ≤ h + 1 -/ omega

def Φ (lv l j : ℕ) : (ℕ → ℝ) →ₗ[ℝ] ℝ :=
  ∑ q ∈ range l, Iv lv j q • (LinearMap.proj (2 * q) + (if j % 2 = 0 then 1 else -1 : ℝ) • LinearMap.proj (2 * q + 1))

theorem Φ_apply (lv l j f) : Φ lv l j f = ∑ q ∈ range l, Iv lv j q * (f (2 * q) + (if j % 2 = 0 then 1 else -1) * f (2 * q + 1)) := by
  simp only [Φ, LinearMap.sum_apply, LinearMap.smul_apply, LinearMap.add_apply, LinearMap.proj_apply, smul_eq_mul]

theorem pr_eq {i p q : ℕ} (c : Prop) [Decidable c] (h : p < i ∧ q < i ∨ T p = 0 ∨ T q = 0) :
    pr i p q (if c then 1 else 0) = (if c then 0.5 else 1) * (T p * T q) := by
  unfold pr
  --> ⊢ (if p < i then if q < i then if (if c then 1 else 0) = 1 then T p * T q * 0.5 else T p * T q else 0 else 0) = …
  rcases h with h | h | h
  --> h : p < i ∧ q < i
  · rw [if_pos h.1, if_pos h.2]; /-> ⊢ (if (if c then 1 else 0) = 1 then T p * T q * 0.5 else T p * T q) = (if c then 0.5 else 1) * (T p * T q) -/ by_cases hc : c <;> simp [hc, mul_comm]
  --> h : T p = 0
  · simp [h]
  --> h : T q = 0
  · simp [h]

theorem cnt_le (r : ℕ) : 0 < cnt r ∧ cnt r ≤ max r 1 := by unfold cnt; /-> ⊢ (0 < if r < 13 then r / 2 + 1 else r - 13 + 1) ∧ (if r < 13 then r / 2 + 1 else r - 13 + 1) ≤ max r 1 -/ split_ifs <;> omega

theorem combine_eq {i r lv l n c : ℕ} {pos : ℕ → ℕ → ℕ → ℕ} {g : ℕ → ℝ} (A : ℕ → ℕ → ℝ) (hl : 0 < l)
    (hT : 0 < Dn lv ∧ ∀ j < 2 * l, ∀ a < l, ∀ b < l, toom lv l j a b = if a + b = j then Dn lv else 0)
    (hpos : ∀ m c, pos m 0 c + 1 = pos m 0 (c + 1))
    (hS : ∀ m ≤ n / l, ∀ p < 2 * l, base r + pos m 0 (c + p) < i ∧ T (base r + pos m 0 (c + p)) = hsq (cnt r) r (evalBlocks l (Ev p) A) m)
    (hg : ∀ k < l, g k = if k ≤ n then (if r = 0 ∧ n - k < l then 0.5 else 1) * (A 0 k * A r (n - k)) else 0) :
    combine i r lv l pos n c g = hsq (cnt r) r A n := by
  have key : ∀ j, ∀ m ≤ n / l, ∑ q ∈ range l, iv i lv j q (base r + pos m 0 (c + 2 * q)) =
      Φ lv l j fun p => hsq (cnt r) r (evalBlocks l (Ev p) A) m := fun j m hm => by
    --> j m : ℕ;  hm : m ≤ n / l
    --> ⊢ ∑ q ∈ range l, iv i lv j q (base r + pos m 0 (c + 2 * q)) = (Φ lv l j) fun p => hsq (cnt r) r (evalBlocks l (Ev p) A) m
    rw [Φ_apply]
    --> ⊢ … = ∑ q ∈ range l, Iv lv j q * (hsq (cnt r) r (evalBlocks l (Ev (2 * q)) A) m + (if j % 2 = 0 then 1 else -1) * hsq (cnt r) r (evalBlocks l (Ev (2 * q + 1)) A) m)
    refine sum_congr rfl fun q hq => ?_
    --> q : ℕ;  hq : q ∈ range l
    --> ⊢ iv i lv j q (base r + pos m 0 (c + 2 * q)) = Iv lv j q * (hsq (cnt r) r (evalBlocks l (Ev (2 * q)) A) m + (if j % 2 = 0 then 1 else -1) * hsq (cnt r) r (evalBlocks l (Ev (2 * q + 1)) A) m)
    rw [mem_range] at hq
    --> hq : q < l
    obtain ⟨h1, h2⟩ := hS m hm (2 * q + 1) (by omega)
    --> h1 : base r + pos m 0 (c + (2 * q + 1)) < i
    --> h2 : T (base r + pos m 0 (c + (2 * q + 1))) = hsq (cnt r) r (evalBlocks l (Ev (2 * q + 1)) A) m
    rw [iv, add_assoc (base r), hpos, add_assoc c, if_pos h1, h2, (hS m hm (2 * q) (by omega)).2]
    --> ⊢ (Iv lv j q * if j % 2 = 0 then … + … else hsq (cnt r) r (evalBlocks l (Ev (2 * q)) A) m - hsq (cnt r) r (evalBlocks l (Ev (2 * q + 1)) A) m) = Iv lv j q * (hsq (cnt r) r (evalBlocks l (Ev (2 * q)) A) m + (if j % 2 = 0 then 1 else -1) * hsq (cnt r) r (evalBlocks l (Ev (2 * q + 1)) A) m)
    split_ifs <;> ring
  rw [combine, div_eq_iff hT.1.ne', toom_hsq (E := Ev) (Φ := Φ lv l) hl (fun j hj a ha b hb => (Φ_apply _ _ _ _).trans (hT.2 j hj a ha b hb))
    (cnt_le r).1 (cnt_le r).2, sum_add_distrib, ← mul_sum, sum_part, sum_part, sum_add_distrib, key _ _ le_rfl,
    sum_congr rfl fun k hk => hg k (mem_range.1 hk), sum_ite_irrel, key _ _ (Nat.sub_le _ _), sum_const_zero]

section
variable (H : Facts) {r : ℕ} (hr : r < 20)
include H hr

theorem T_at {q : ℕ} (hq : q / 40768 < blocks r) : ∃ X, T (base r + q) = outer (base r + q) r X (q / 40768) (q % 40768) := by
  have := T_eq (base r + q)
  --> this : ∃ X, T (base r + q) = outer (base r + q) (rowof ((base r + q) / 40768)) X ((base r + q - base (rowof ((base r + q) / 40768))) / 40768) ((base r + q - base (rowof ((base r + q) / 40768))) % 40768)
  rwa [show (base r + q) / 40768 = start r + q / 40768 by unfold base; omega, (H.1 r hr).2.1 _ hq, Nat.add_sub_cancel_left] at this

theorem earlier {u p q : ℕ} (hu : u ≤ r) (hp : p / 40768 < blocks u) (h : u = r → p < q) : base u + p < base r + q := by
  rcases hu.eq_or_lt with rfl | hu
  --> hr : u < 20;  hu : u ≤ u;  h : u = u → p < q  ⊢ base u + p < base u + q
  · exact Nat.add_lt_add_left (h rfl) _
  --> hu : u < r
  · have := (H.1 r hr).2.2.1 u hu
    --> this : start u + blocks u ≤ start r
    unfold base; /-> ⊢ start u * 40768 + p < start r * 40768 + q -/ omega

theorem T_inner {m k c : ℕ} (hm : m / 28 < blocks r) (hk : k < 3) (hc : c < 208) :
    ∃ X, T (base r + p1 m k c) = inner (base r + p1 m k c) r X m k c := by
  have e1 : p1 m k c / 40768 = m / 28 := by unfold p1; /-> ⊢ (m / 28 * 40768 + 11648 + m % 28 * 624 + k * 208 + c) / 40768 = m / 28 -/ omega
  have e2 : p1 m k c % 40768 = 11648 + (m % 28 * 624 + k * 208 + c) := by unfold p1; /-> ⊢ (m / 28 * 40768 + 11648 + m % 28 * 624 + k * 208 + c) % 40768 = 11648 + (m % 28 * 624 + k * 208 + c) -/ omega
  obtain ⟨X, h⟩ := T_at H hr (e1 ▸ hm)
  --> X : ℝ
  --> h : T (base r + p1 m k c) = outer (base r + p1 m k c) r X (p1 m k c / 40768) (p1 m k c % 40768)
  refine ⟨X, ?_⟩
  --> ⊢ T (base r + p1 m k c) = inner (base r + p1 m k c) r X m k c
  rw [h, e1, e2, outer, if_neg (by omega), if_neg (by omega), Nat.add_sub_cancel_left]
  --> ⊢ inner (base r + p1 m k c) r X (m / 28 * 28 + (m % 28 * 624 + k * 208 + c) / 624) ((m % 28 * 624 + k * 208 + c) % 624 / 208) ((11648 + (m % 28 * 624 + k * 208 + c)) % 208) = inner (base r + p1 m k c) r X m k c
  clear e1 e2
  congr 1 <;> omega

theorem T_twice {m c : ℕ} (hm : m < blocks r) (hc : c < 11648) :
    T (base r + p2 m 1 c) = evalBlocks 28 (Ev (c % 56)) (fun u k => T (base u + p1 k 2 (c / 56))) r m := by
  have e1 : p2 m 1 c / 40768 = m := by unfold p2; /-> ⊢ (m * 40768 + 1 * 29120 + c) / 40768 = m -/ omega
  have e2 : p2 m 1 c % 40768 = 29120 + c := by unfold p2; /-> ⊢ (m * 40768 + 1 * 29120 + c) % 40768 = 29120 + c -/ omega
  obtain ⟨X, h⟩ := T_at H hr (e1.symm ▸ hm)
  --> X : ℝ
  --> h : T (base r + p2 m 1 c) = outer (base r + p2 m 1 c) r X (p2 m 1 c / 40768) (p2 m 1 c % 40768)
  rw [h, e1, e2, outer, if_neg (by omega), if_pos (by omega), Nat.add_sub_cancel_left, twice, evalBlocks]
  --> ⊢ (if r = 0 ∧ m = 0 then 0 else ∑ h ∈ range 4, ∑ k ∈ range (min (7 * (h + 1)) 28 - min (7 * h) 28), (fun j => sc (base r + p2 m 1 c) (Ev (c % 56) j) (base r + p1 (m * 28 + j) 2 (c / 56))) (min (7 * h) 28 + k)) = if r = 0 ∧ m = 0 then 0 else ∑ a ∈ range 28, Ev (c % 56) a * T (base r + p1 (m * 28 + a) 2 (c / 56))
  refine if_congr Iff.rfl rfl ((sum_parts (fun j => sc _ (Ev (c % 56) j) (base r + p1 (m * 28 + j) 2 (c / 56)))
    (fun h => min (7 * h) 28) rfl (fun h => by omega) _).trans (sum_congr rfl fun j hj => if_pos ?_))
  --> j : ℕ;  hj : j ∈ range 28  ⊢ base r + p1 (m * 28 + j) 2 (c / 56) < base r + p2 m 1 c
  have hj : j < 28 := mem_range.1 hj
  clear e1 e2
  unfold p1 p2; /-> ⊢ base r + ((m * 28 + j) / 28 * 40768 + 11648 + (m * 28 + j) % 28 * 624 + 2 * 208 + c / 56) < base r + (m * 40768 + 1 * 29120 + c) -/ omega

theorem T_once {m c : ℕ} (hm : m / 28 < blocks r) (hc : c < 208) :
    T (base r + p1 m 2 c) = evalBlocks 52 (Ev (c % 104)) (cA (c / 104)) r m := by
  obtain ⟨X, h⟩ := T_inner H hr hm (k := 2) (by omega) hc
  --> X : ℝ;  h : T (base r + p1 m 2 c) = inner (base r + p1 m 2 c) r X m 2 c
  rw [h, inner, if_neg (by omega), if_pos rfl, once, evalBlocks, sum_part]
  --> ⊢ (if r = 0 ∧ m = 0 then 0 else ∑ k ∈ range 52, sc (base r + p1 m 2 c) (Ev (c % 104) k * ↑((m * 52 + k) ^ (c / 104))) (base r + p0 (m * 52 + k) 3)) = if r = 0 ∧ m = 0 then 0 else ∑ a ∈ range 52, Ev (c % 104) a * cA (c / 104) r (m * 52 + a)
  refine if_congr Iff.rfl rfl (sum_congr rfl fun j hj => ?_)
  --> j : ℕ;  hj : j ∈ range 52
  --> ⊢ sc (base r + p1 m 2 c) (Ev (c % 104) j * ↑((m * 52 + j) ^ (c / 104))) (base r + p0 (m * 52 + j) 3) = Ev (c % 104) j * cA (c / 104) r (m * 52 + j)
  rw [mem_range] at hj
  --> hj : j < 52
  rw [sc, cA, if_pos (by rw [p0, show (m * 52 + j) / 52 = m by omega]; unfold p1; omega), if_pos (by omega), mul_assoc]

theorem used {u : ℕ} (hu : u < cnt r) : u ≤ r ∧ (u = r → r = 0) ∧ blocks r ≤ blocks u ∧ blocks r ≤ blocks (r - u) := by
  have := cnt_le r
  --> this : 0 < cnt r ∧ cnt r ≤ max r 1
  exact ⟨by omega, by omega, (H.1 r hr).2.2.2 u hu⟩

theorem T_far {m c : ℕ} (hm : m < blocks r) (hc : c < 11648) :
    T (base r + p2 m 0 c) = hsq (cnt r) r (fun u k => T (base u + p2 k 1 c)) m := by
  have e1 : p2 m 0 c / 40768 = m := by unfold p2; /-> ⊢ (m * 40768 + 0 * 29120 + c) / 40768 = m -/ omega
  have e2 : p2 m 0 c % 40768 = c := by unfold p2; /-> ⊢ (m * 40768 + 0 * 29120 + c) % 40768 = c -/ omega
  obtain ⟨X, h⟩ := T_at H hr (e1.symm ▸ hm)
  --> X : ℝ
  --> h : T (base r + p2 m 0 c) = outer (base r + p2 m 0 c) r X (p2 m 0 c / 40768) (p2 m 0 c % 40768)
  rw [h, e1, e2, outer, if_pos hc]
  --> ⊢ far (base r + p2 m 0 c) r m c = hsq (cnt r) r (fun u k => T (base u + p2 k 1 c)) m
  clear e1 e2
  have z : T (base 0 + p2 0 1 c) = 0 :=
    (T_twice H (by omega) (by have := used H hr (cnt_le r).1; omega) hc).trans (if_pos ⟨rfl, rfl⟩)
  simp only [far, sum_part, ite_self, hsq, cv, mul_sum]
  --> ⊢ ∑ x ∈ range (cnt r * (m + 1)), pr (base r + p2 m 0 c) (base (x / (m + 1)) + p2 (x % (m + 1)) 1 c) (base (r - x / (m + 1)) + p2 (m - x % (m + 1)) 1 c) (if 2 * (x / (m + 1)) = r then 1 else 0) = ∑ x ∈ range (cnt r), ∑ i ∈ range (m + 1), (if 2 * x = r then 0.5 else 1) * (T (base x + p2 i 1 c) * T (base (r - x) + p2 (m - i) 1 c))
  rw [sum_blocks]
  --> ⊢ ∑ i ∈ range (cnt r), ∑ a ∈ range (m + 1), pr (base r + p2 m 0 c) (base ((i * (m + 1) + a) / (m + 1)) + p2 ((i * (m + 1) + a) % (m + 1)) 1 c) (base (r - (i * (m + 1) + a) / (m + 1)) + p2 (m - (i * (m + 1) + a) % (m + 1)) 1 c) (if 2 * ((i * (m + 1) + a) / (m + 1)) = r then 1 else 0) = …
  refine sum_congr rfl fun u hu => sum_congr rfl fun k hk => ?_
  --> u : ℕ;  hu : u ∈ range (cnt r);  k : ℕ;  hk : k ∈ range (m + 1)
  --> ⊢ pr (base r + p2 m 0 c) (base ((u * (m + 1) + k) / (m + 1)) + p2 ((u * (m + 1) + k) % (m + 1)) 1 c) (base (r - (u * (m + 1) + k) / (m + 1)) + p2 (m - (u * (m + 1) + k) % (m + 1)) 1 c) (if 2 * ((u * (m + 1) + k) / (m + 1)) = r then 1 else 0) = (if 2 * u = r then 0.5 else 1) * (T (base u + p2 k 1 c) * T (base (r - u) + p2 (m - k) 1 c))
  rw [mem_range] at hu hk
  --> hu : u < cnt r;  hk : k < m + 1
  obtain ⟨u1, u2, u3, u4⟩ := used H hr hu
  --> u1 : u ≤ r;  u2 : u = r → r = 0;  u3 : blocks r ≤ blocks u;  u4 : blocks r ≤ blocks (r - u)
  rw [show (u * (m + 1) + k) / (m + 1) = u by rw [mul_comm, Nat.mul_add_div (by omega), Nat.div_eq_of_lt hk, add_zero],
    Nat.mul_add_mod_of_lt hk]
  --> ⊢ pr (base r + p2 m 0 c) (base u + p2 k 1 c) (base (r - u) + p2 (m - k) 1 c) (if 2 * u = r then 1 else 0) = …
  refine pr_eq _ ?_
  --> ⊢ base u + p2 k 1 c < base r + p2 m 0 c ∧ base (r - u) + p2 (m - k) 1 c < base r + p2 m 0 c ∨ T (base u + p2 k 1 c) = 0 ∨ T (base (r - u) + p2 (m - k) 1 c) = 0
  by_cases h1 : u = 0 ∧ k = 0
  --> h1 : u = 0 ∧ k = 0
  · rw [h1.1, h1.2]; /-> ⊢ base 0 + p2 0 1 c < base r + p2 m 0 c ∧ base (r - 0) + p2 (m - 0) 1 c < base r + p2 m 0 c ∨ T (base 0 + p2 0 1 c) = 0 ∨ T (base (r - 0) + p2 (m - 0) 1 c) = 0 -/ exact .inr (.inl z)
  --> h1 : ¬(u = 0 ∧ k = 0)
  by_cases h2 : r - u = 0 ∧ m - k = 0
  --> h2 : r - u = 0 ∧ m - k = 0
  · rw [h2.1, h2.2]; /-> ⊢ … ∧ base 0 + p2 0 1 c < base r + p2 m 0 c ∨ T (base u + p2 k 1 c) = 0 ∨ T (base 0 + p2 0 1 c) = 0 -/ exact .inr (.inr z)
  --> h2 : ¬(r - u = 0 ∧ m - k = 0)
  refine .inl ⟨earlier H hr u1 ?_ ?_, earlier H hr (Nat.sub_le _ _) ?_ ?_⟩ <;> unfold p2 <;> omega

theorem direct_eq {l n q k : ℕ} {pos : ℕ → ℕ} (z : T (base 0 + pos 0) = 0)
    (h : ∀ k ≤ n, pos k / 40768 < blocks r ∧ (k < n → pos k < q)) :
    direct (base r + q) r l pos n k =
      if k ≤ n then (if r = 0 ∧ n - k < l then 0.5 else 1) * (T (base 0 + pos k) * T (base r + pos (n - k))) else 0 := by
  refine if_ctx_congr Iff.rfl (fun hk => pr_eq _ ?_) fun _ => rfl
  --> hk : k ≤ n
  --> ⊢ base 0 + pos k < base r + q ∧ base r + pos (n - k) < base r + q ∨ T (base 0 + pos k) = 0 ∨ T (base r + pos (n - k)) = 0
  by_cases h1 : k = 0
  --> h1 : k = 0
  · rw [h1]; /-> ⊢ base 0 + pos 0 < base r + q ∧ base r + pos (n - 0) < base r + q ∨ T (base 0 + pos 0) = 0 ∨ T (base r + pos (n - 0)) = 0 -/ exact .inr (.inl z)
  --> h1 : ¬k = 0
  by_cases h2 : r = 0 ∧ n - k = 0
  --> h2 : r = 0 ∧ n - k = 0
  · rw [h2.1, h2.2]; /-> ⊢ base 0 + pos k < base 0 + q ∧ base 0 + pos 0 < base 0 + q ∨ T (base 0 + pos k) = 0 ∨ T (base 0 + pos 0) = 0 -/ exact .inr (.inr z)
  --> h2 : ¬(r = 0 ∧ n - k = 0)
  have a := h k hk
  --> a : pos k / 40768 < blocks r ∧ (k < n → pos k < q)
  have b := h (n - k) (by omega)
  --> b : pos (n - k) / 40768 < blocks r ∧ (n - k < n → pos (n - k) < q)
  exact .inl ⟨earlier H hr (by omega) (a.1.trans_le (used H hr (cnt_le r).1).2.2.1) fun _ => a.2 (by omega),
    earlier H hr le_rfl b.1 fun _ => b.2 (by omega)⟩

omit H hr in
theorem p1_div {m k c : ℕ} (hk : k < 3) (hc : c < 208) : p1 m k c / 40768 = m / 28 := by unfold p1; omega

omit H hr in
theorem p1_lt {m k c m' k' c' : ℕ} (hk : k < 3) (hc : c < 208) (h : m < m' ∨ m = m' ∧ k * 208 + c < k' * 208 + c') :
    p1 m k c < p1 m' k' c' := by
  unfold p1
  --> ⊢ m / 28 * 40768 + 11648 + m % 28 * 624 + k * 208 + c < m' / 28 * 40768 + 11648 + m' % 28 * 624 + k' * 208 + c'
  rcases h with h | ⟨rfl, h⟩
  --> h : m < m'
  · rcases (by omega : m / 28 < m' / 28 ∨ m / 28 = m' / 28 ∧ m % 28 < m' % 28) with h | h <;> omega
  --> h : k * 208 + c < k' * 208 + c'
  --> ⊢ m / 28 * 40768 + 11648 + m % 28 * 624 + k * 208 + c < m / 28 * 40768 + 11648 + m % 28 * 624 + k' * 208 + c'
  · omega

theorem T_middle {n c : ℕ} (hn : n / 28 < blocks r) (hc : c < 208) :
    T (base r + p1 n 0 c) = hsq (cnt r) r (fun u k => T (base u + p1 k 2 c)) n := by
  obtain ⟨X, h⟩ := T_inner H hr hn (k := 0) (by omega) hc
  --> X : ℝ;  h : T (base r + p1 n 0 c) = inner (base r + p1 n 0 c) r X n 0 c
  rw [h, inner, if_pos rfl, middle]
  --> ⊢ combine (base r + p1 n 0 c) r 1 28 p2 n (c * 56) (direct (base r + p1 n 0 c) r 28 (fun k => p1 k 2 c) n) = …
  refine combine_eq _ (by omega) H.2.2.1 (fun _ _ => by unfold p2; omega) (fun m hm p hp => ⟨by unfold p1 p2; omega, ?_⟩) fun k hk => ?_
  --> m : ℕ;  hm : m ≤ n / 28;  p : ℕ;  hp : p < 2 * 28
  --> ⊢ T (base r + p2 m 0 (c * 56 + p)) = hsq (cnt r) r (evalBlocks 28 (Ev p) fun u k => T (base u + p1 k 2 c)) m
  · rw [T_far H hr (by omega) (by omega)]
    --> ⊢ hsq (cnt r) r (fun u k => T (base u + p2 k 1 (c * 56 + p))) m = …
    refine hsq_congr fun u hu k hk => ?_
    --> u : ℕ;  hu : u < cnt r;  k : ℕ;  hk : k ≤ m
    --> ⊢ T (base u + p2 k 1 (c * 56 + p)) = evalBlocks 28 (Ev p) (fun u k => T (base u + p1 k 2 c)) u k ∧ T (base (r - u) + p2 k 1 (c * 56 + p)) = evalBlocks 28 (Ev p) (fun u k => T (base u + p1 k 2 c)) (r - u) k
    obtain ⟨u1, u2, u3, u4⟩ := used H hr hu
    --> u1 : u ≤ r;  u2 : u = r → r = 0;  u3 : blocks r ≤ blocks u;  u4 : blocks r ≤ blocks (r - u)
    constructor <;> rw [T_twice H (by omega) (by omega) (by omega), show (c * 56 + p) % 56 = p by omega,
      show (c * 56 + p) / 56 = c by omega]
  --> k : ℕ;  hk : k < 28
  --> ⊢ direct (base r + p1 n 0 c) r 28 (fun k => p1 k 2 c) n k = if k ≤ n then (if r = 0 ∧ n - k < 28 then 0.5 else 1) * (T (base 0 + p1 k 2 c) * T (base r + p1 (n - k) 2 c)) else 0
  · refine direct_eq H hr (pos := fun k => p1 k 2 c)
      ((T_once H (by omega) (by have := used H hr (cnt_le r).1; omega) hc).trans (if_pos ⟨rfl, rfl⟩)) fun k hk => ?_
    --> hk✝ : k✝ < 28;  hk : k ≤ n  ⊢ p1 k 2 c / 40768 < blocks r ∧ (k < n → p1 k 2 c < p1 n 0 c)
    exact ⟨by rw [p1_div (by omega) hc]; omega, fun h => p1_lt (by omega) hc (.inl h)⟩

theorem T_near {n e : ℕ} (hn : n < blocks r * 1456) (he : e < 2) : cS e r n = hsq (cnt r) r (cA e) n := by
  have hn' : n / 52 / 28 < blocks r := by omega
  have b0 := (used H hr (cnt_le r).1).2.2.1
  --> b0 : blocks r ≤ blocks 0
  obtain ⟨X, h⟩ := T_inner H hr hn' (k := 1) (c := n % 52 * 4 + e) (by omega) (by omega)
  --> X : ℝ
  --> h : T (base r + p1 (n / 52) 1 (n % 52 * 4 + e)) = inner (base r + p1 (n / 52) 1 (n % 52 * 4 + e)) r X (n / 52) 1 (n % 52 * 4 + e)
  rw [cS, if_pos hn, p0, h, inner, if_neg (by omega), if_neg (by omega), if_pos (by omega),
    show n / 52 * 52 + (n % 52 * 4 + e) / 4 = n by omega, show (n % 52 * 4 + e) % 4 = e by omega, near]
  --> ⊢ (combine (base r + p1 (n / 52) 1 (n % 52 * 4 + e)) r 0 52 p1 n (e * 104) fun k => if e = 0 then direct (base r + p1 (n / 52) 1 (n % 52 * 4 + e)) r 52 (fun k => p0 k 3) n k else ↑(k * (n - k)) * direct (base r + p1 (n / 52) 1 (n % 52 * 4 + e)) r 52 (fun k => p0 k 3) n k) = hsq (cnt r) r (cA e) n
  refine combine_eq _ (by omega) H.2.1 (fun _ _ => by unfold p1; /-> ⊢ x✝¹ / 28 * 40768 + 11648 + x✝¹ % 28 * 624 + 0 * 208 + x✝ + 1 = x✝¹ / 28 * 40768 + 11648 + x✝¹ % 28 * 624 + 0 * 208 + (x✝ + 1) -/ omega)
    (fun m hm p hp => ⟨Nat.add_lt_add_left (p1_lt (by omega) (by omega) (by omega)) _, ?_⟩) fun k hk => ?_
  --> m : ℕ;  hm : m ≤ n / 52;  p : ℕ;  hp : p < 2 * 52
  --> ⊢ T (base r + p1 m 0 (e * 104 + p)) = hsq (cnt r) r (evalBlocks 52 (Ev p) (cA e)) m
  · rw [T_middle H hr (by omega) (by omega)]
    --> ⊢ hsq (cnt r) r (fun u k => T (base u + p1 k 2 (e * 104 + p))) m = hsq (cnt r) r (evalBlocks 52 (Ev p) (cA e)) m
    refine hsq_congr fun u hu k hk => ?_
    --> u : ℕ;  hu : u < cnt r;  k : ℕ;  hk : k ≤ m
    --> ⊢ T (base u + p1 k 2 (e * 104 + p)) = evalBlocks 52 (Ev p) (cA e) u k ∧ T (base (r - u) + p1 k 2 (e * 104 + p)) = evalBlocks 52 (Ev p) (cA e) (r - u) k
    obtain ⟨u1, u2, u3, u4⟩ := used H hr hu
    --> u1 : u ≤ r;  u2 : u = r → r = 0;  u3 : blocks r ≤ blocks u;  u4 : blocks r ≤ blocks (r - u)
    constructor <;> rw [T_once H (by omega) (by omega) (by omega), show (e * 104 + p) % 104 = p by omega,
      show (e * 104 + p) / 104 = e by omega]
  --> k : ℕ;  hk : k < 52
  --> ⊢ (if e = 0 then … else …) = if k ≤ n then (if r = 0 ∧ n - k < 52 then 0.5 else 1) * (cA e 0 k * cA e r (n - k)) else 0
  · have z := (H.2.2.2.1 0 (by omega) 0 (by omega)).1
    --> z : cA 0 0 0 = 0
    rw [cA, if_pos (by omega), pow_zero, Nat.cast_one, one_mul] at z
    --> z : T (base 0 + p0 0 3) = 0
    rw [direct_eq H hr (pos := fun k => p0 k 3) z fun k hk =>
      ⟨by rw [p0, p1_div (by omega) (by omega)]; omega, fun h => p1_lt (by omega) (by omega) (by omega)⟩]
    --> ⊢ (if e = 0 then if k ≤ n then … * (T (base 0 + p0 k 3) * T (base r + p0 (n - k) 3)) else 0 else ↑(k * (n - k)) * if k ≤ n then (if r = 0 ∧ n - k < 52 then 0.5 else 1) * (T (base 0 + p0 k 3) * T (base r + p0 (n - k) 3)) else 0) = if k ≤ n then (if r = 0 ∧ n - k < 52 then 0.5 else 1) * (cA e 0 k * cA e r (n - k)) else 0
    by_cases hkn : k ≤ n
    --> hkn : k ≤ n
    · rw [if_pos hkn, if_pos hkn, cA, cA, if_pos (show k < blocks 0 * 1456 by omega), if_pos (show n - k < blocks r * 1456 by omega)]
      --> ⊢ (if e = 0 then … else ↑(k * (n - k)) * (… * …)) = … * (↑(k ^ e) * T (base 0 + p0 k 3) * (↑((n - k) ^ e) * T (base r + p0 (n - k) 3)))
      generalize (if r = 0 ∧ n - k < 52 then (0.5 : ℝ) else 1) = ω
      --> ω : ℝ  ⊢ (if e = 0 then ω * … else ↑(k * (n - k)) * (ω * …)) = ω * …
      obtain rfl | rfl : e = 0 ∨ e = 1 := by omega
      --> ⊢ (if 0 = 0 then … else …) = ω * (↑(k ^ 0) * T (base 0 + p0 k 3) * (↑((n - k) ^ 0) * T (base r + p0 (n - k) 3)))
      · simp
      --> ⊢ (if 1 = 0 then … else …) = ω * (↑(k ^ 1) * T (base 0 + p0 k 3) * (↑((n - k) ^ 1) * T (base r + p0 (n - k) 3)))
      · simp; /-> ⊢ ↑k * ↑(n - k) * … = ω * (↑k * T (base 0 + p0 k 3) * (↑(n - k) * T (base r + p0 (n - k) 3))) -/ ring
    --> hkn : ¬k ≤ n
    · simp [hkn]

end
end Numerics
end Table

/-! ## What the facts say about the two polynomials -/
noncomputable section Engine
open Finset
namespace Numerics

theorem short_pol (j d : ℕ) (t) : Pol (short j (d + 1)) d t (ev (short j (d + 1)) t) := .of (fun n hn => if_neg (by omega)) t
theorem pP (t) : Pol cP 9 t (ev cP t) := short_pol 4 _ t
theorem pQ (t) : Pol cQ 10 t (ev cQ t) := short_pol 5 _ t
theorem pG (t) : Pol cG 19 t (ev cP t * ev cQ t) := (pP t).mul (pQ t)
theorem pH (t) : Pol cH 19 t (ev cP t * ev cQ t + ev (th cP) t * ev cQ t - ev cP t * ev (th cQ) t) :=
  ((pG t).add ((pP t).theta.mul (pQ t))).sub ((pP t).mul (pQ t).theta)

def op₁ (A : ℕ → ℝ) (n : ℕ) : ℝ := cv (co 0) A n + cv (co 1) (th A) n + cv (co 2) (th (th A)) n
def op₂ (S S' : ℕ → ℝ) (n : ℕ) : ℝ := cv (co 3) S n + cv (co 4) (th S) n + cv (co 5) (th (th S)) n + cv (co 6) S' n

theorem op_pol {z y : ℕ → ℝ} (hz : ∀ n, 56784 < n → z n = 0) (hy : ∀ n, 56784 < n → y n = 0) (ω t : ℝ) :
    (∀ j < 7, ∀ k, 69 < k → co j k = 0) ∧
    Pol (fun n => op₁ y n + op₂ (fun n => ω * cv z y n) (fun n => ω * cv (th z) (th y) n) n) 113637 t
      (resid lam ka kb (ev cQ t) (t * (sig * ev cP t)) (ev cG t) (ev cH t) (ev (th cG) t) (ev (th cH) t) ω
        (ev z t) (ev (th z) t) (ev (th (th z)) t) (ev y t) (ev (th y) t) (ev (th (th y)) t)) := by
  have G := Pol.of (pG t).zero t
  --> G : Pol cG 19 t (ev cG t)
  have H := Pol.of (pH t).zero t
  --> H : Pol cH 19 t (ev cH t)
  have Y : Pol cY 10 t _ := ((pP t).smul sig).shift (if_pos rfl) fun n => if_neg n.succ_ne_zero
  --> Y : Pol cY 10 t (t * (sig * ev cP t))
  have m0 := ((H.mul (H.mul H)).mono 59).congr (g := mm 0) fun _ => rfl
  --> m0 : Pol (mm 0) 59 t (ev cH t * (ev cH t * ev cH t))
  have m1 := ((G.mul (H.mul H)).mono 59).congr (g := mm 1) fun _ => rfl
  --> m1 : Pol (mm 1) 59 t (ev cG t * (ev cH t * ev cH t))
  have m2 := ((G.mul (G.mul H)).mono 59).congr (g := mm 2) fun _ => rfl
  --> m2 : Pol (mm 2) 59 t (ev cG t * (ev cG t * ev cH t))
  have m3 := ((G.mul ((G.theta.mul H).sub (G.mul H.theta))).mono 59).congr (g := mm 3) fun _ => rfl
  --> m3 : Pol (mm 3) 59 t (ev cG t * (ev (th cG) t * ev cH t - ev cG t * ev (th cH) t))
  have q : ∀ {j F}, Pol (mm j) 59 t F → Pol (mq j) 69 t (ev cQ t * F) := fun h => (pQ t).mul h
  have yy : ∀ {j F}, Pol (mm j) 59 t F → Pol (my j) 69 t (t * (sig * ev cP t) * F) := fun h => Y.mul h
  have zz : ∀ {j F}, Pol (mm j) 59 t F → Pol (mz j) 69 t (ev cQ t * F - lam * (t * (sig * ev cP t) * F)) :=
    fun h => (q h).sub ((yy h).smul lam)
  have c0 := (((zz m0).smul (-4)).sub ((yy m0).smul (2 * ka))).congr (g := co 0) fun _ => by simp [co]
  --> c0 : Pol (co 0) 69 t (-4 * (ev cQ t * (ev cH t * (ev cH t * ev cH t)) - lam * (t * (sig * ev cP t) * (ev cH t * (ev cH t * ev cH t)))) - 2 * ka * (t * (sig * ev cP t) * (ev cH t * (ev cH t * ev cH t))))
  have c1 := ((((zz m3).smul 8).sub ((zz m1).smul 4)).sub ((yy m1).smul (4 * ka))).congr (g := co 1) fun _ => by simp [co]
  --> c1 : Pol (co 1) 69 t (8 * (ev cQ t * (ev cG t * (ev (th cG) t * ev cH t - ev cG t * ev (th cH) t)) - lam * (t * (sig * ev cP t) * (ev cG t * (ev (th cG) t * ev cH t - ev cG t * ev (th cH) t)))) - 4 * (ev cQ t * (ev cG t * (ev cH t * ev cH t)) - lam * (t * (sig * ev cP t) * (ev cG t * (ev cH t * ev cH t)))) - 4 * ka * (t * (sig * ev cP t) * (ev cG t * (ev cH t * ev cH t))))
  have c2 := ((zz m2).smul 8).congr (g := co 2) fun _ => by simp [co]
  --> c2 : Pol (co 2) 69 t (8 * (ev cQ t * (ev cG t * (ev cG t * ev cH t)) - lam * (t * (sig * ev cP t) * (ev cG t * (ev cG t * ev cH t)))))
  have c3 := ((q m0).smul (8 * lam + 2 * ka + 2 * kb)).congr (g := co 3) fun _ => by simp [co]
  --> c3 : Pol (co 3) 69 t ((8 * lam + 2 * ka + 2 * kb) * (ev cQ t * (ev cH t * (ev cH t * ev cH t))))
  have c4 := (((q m1).smul (4 * lam + 2 * ka + 4 * kb)).sub ((q m3).smul (8 * lam))).congr (g := co 4) fun _ => by simp [co]
  --> c4 : Pol (co 4) 69 t ((4 * lam + 2 * ka + 4 * kb) * (ev cQ t * (ev cG t * (ev cH t * ev cH t))) - 8 * lam * (ev cQ t * (ev cG t * (ev (th cG) t * ev cH t - ev cG t * ev (th cH) t))))
  have c5 := ((q m2).smul (-8 * lam)).congr (g := co 5) fun _ => by simp [co]
  --> c5 : Pol (co 5) 69 t (-8 * lam * (ev cQ t * (ev cG t * (ev cG t * ev cH t))))
  have c6 := ((q m2).smul (16 * lam + 8 * kb)).congr (g := co 6) fun _ => by simp [co]
  --> c6 : Pol (co 6) 69 t ((16 * lam + 8 * kb) * (ev cQ t * (ev cG t * (ev cG t * ev cH t))))
  refine ⟨fun j hj => by interval_cases j; exacts [c0.zero, c1.zero, c2.zero, c3.zero, c4.zero, c5.zero, c6.zero], ?_⟩
  --> ⊢ Pol (fun n => op₁ y n + op₂ (fun n => ω * cv z y n) (fun n => ω * cv (th z) (th y) n) n) 113637 t (resid lam ka kb (ev cQ t) (t * (sig * ev cP t)) (ev cG t) (ev cH t) (ev (th cG) t) (ev (th cH) t) ω (ev z t) (ev (th z) t) (ev (th (th z)) t) (ev y t) (ev (th y) t) (ev (th (th y)) t))
  have a := Pol.of hz t
  --> a : Pol z 56784 t (ev z t)
  have b := Pol.of hy t
  --> b : Pol y 56784 t (ev y t)
  have b' := b.mono (56784 + 56784)
  --> b' : Pol y (56784 + 56784) t (ev y t)
  have e1 : th (fun n => ω * cv z y n) = fun n => ω * (cv (th z) y n + cv z (th y) n) := by
    ext n; rw [← th_cv, th, th]; /-> n : ℕ  ⊢ ↑n * (ω * cv z y n) = ω * (↑n * cv z y n) -/ ring
  have S1 := (((a.theta.mul b).add (a.mul b.theta)).smul ω).congr (congrFun e1)
  --> S1 : Pol (th fun n => ω * cv z y n) (56784 + 56784) t (ω * (ev (th z) t * ev y t + ev z t * ev (th y) t))
  have S2 := ((((a.theta.theta.mul b).add (a.theta.mul b.theta)).add ((a.theta.mul b.theta).add (a.mul b.theta.theta))).smul ω).congr
    (g := th (th fun n => ω * cv z y n)) fun n => by rw [e1, ← th_cv, ← th_cv]; simp only [th]; /-> n : ℕ  ⊢ ↑n * (ω * (cv (th z) y n + cv z (th y) n)) = ω * (↑n * cv (th z) y n + ↑n * cv z (th y) n) -/ ring
  --> S2 : Pol (th (th fun n => ω * cv z y n)) (56784 + 56784) t (ω * (ev (th (th z)) t * ev y t + ev (th z) t * ev (th y) t + (ev (th z) t * ev (th y) t + ev z t * ev (th (th y)) t)))
  exact (((c0.mul b').add (c1.mul b'.theta)).add (c2.mul b'.theta.theta)).add
    ((((c3.mul ((a.mul b).smul ω)).add (c4.mul S1)).add (c5.mul S2)).add (c6.mul ((a.theta.mul b.theta).smul ω)))

def za (e v n : ℕ) : ℝ := ∑ w ∈ range (rows v), cA e (v * 13 + w) n
def zs (e v n : ℕ) : ℝ := ∑ w ∈ range (rows v), cS e (v * 13 + w) n
def half (v : ℕ) : ℝ := if v = 0 then 0.5 else 1

theorem rows_le (v : ℕ) : rows v ≤ 13 := by unfold rows; /-> ⊢ (if v = 0 then 13 else 7) ≤ 13 -/ split_ifs <;> omega
theorem row_lt {v w : ℕ} (hv : v < 2) (hw : w < rows v) : v * 13 + w < 20 := by unfold rows at hw; /-> hw : w < if v = 0 then 13 else 7 -/ split_ifs at hw <;> omega
theorem tmax_mem : 0 < tmax ∧ tmax ≤ 0.5 := by unfold tmax; /-> ⊢ 0 < 39187 * 0.5 ^ 17 ∧ 39187 * 0.5 ^ 17 ≤ 0.5 -/ norm_num
theorem tmax_le : tmax ≤ 1 := tmax_mem.2.trans (by norm_num)
theorem eta_pos (v) : 0 < eta v := pow_pos (by norm_num) _

theorem th_za (v) : th (za 0 v) = za 1 v := by
  ext n; /-> n : ℕ  ⊢ th (za 0 v) n = za 1 v n -/ simp [th, za, mul_sum, cA]

theorem hsq_eq {v w : ℕ} (hv : v < 2) (hw : w < rows v) (A : ℕ → ℕ → ℝ) (n) :
    hsq (cnt (v * 13 + w)) (v * 13 + w) A n = half v * ∑ u ∈ range (w + 1), cv (A u) (A (v * 13 + (w - u))) n := by
  have := rows_le v
  --> this : rows v ≤ 13
  obtain rfl | rfl : v = 0 ∨ v = 1 := by omega
  --> ⊢ hsq (cnt (0 * 13 + w)) (0 * 13 + w) A n = half 0 * ∑ u ∈ range (w + 1), cv (A u) (A (0 * 13 + (w - u))) n
  · simp only [zero_mul, zero_add]
    --> ⊢ hsq (cnt w) w A n = half 0 * ∑ x ∈ range (w + 1), cv (A x) (A (w - x)) n
    rw [cnt, if_pos (by omega), hsq, half, if_pos rfl, sum_cutoff _ (show w / 2 + 1 ≤ w + 1 by omega)]
    --> ⊢ (∑ k ∈ range (w + 1), if k < w / 2 + 1 then (if 2 * k = w then 0.5 else 1) * cv (A k) (A (w - k)) n else 0) = 0.5 * …
    have two : ∀ f : ℕ → ℝ, ∑ u ∈ range (w + 1), f u = 0.5 * ∑ u ∈ range (w + 1), (f u + f (w + 1 - 1 - u)) := fun f => by
      --> f : ℕ → ℝ  ⊢ ∑ u ∈ range (w + 1), f u = 0.5 * ∑ u ∈ range (w + 1), (f u + f (w + 1 - 1 - u))
      rw [sum_add_distrib, sum_range_reflect]; /-> ⊢ ∑ u ∈ range (w + 1), f u = 0.5 * (∑ x ∈ range (w + 1), f x + ∑ j ∈ range (w + 1), f j) -/ ring
    rw [two]
    --> ⊢ 0.5 * ∑ u ∈ range (w + 1), ((if u < w / 2 + 1 then (if 2 * u = w then 0.5 else 1) * cv (A u) (A (w - u)) n else 0) + if w + 1 - 1 - u < w / 2 + 1 then (if 2 * (w + 1 - 1 - u) = w then 0.5 else 1) * cv (A (w + 1 - 1 - u)) (A (w - (w + 1 - 1 - u))) n else 0) = …
    refine congrArg _ (sum_congr rfl fun u hu => ?_)
    --> u : ℕ;  hu : u ∈ range (w + 1)  ⊢ … = cv (A u) (A (w - u)) n
    rw [mem_range] at hu
    --> hu : u < w + 1
    rw [Nat.add_sub_cancel, show w - (w - u) = u by omega, cv_comm (A (w - u))]
    --> ⊢ (… + if w - u < w / 2 + 1 then (if 2 * (w - u) = w then 0.5 else 1) * cv (A u) (A (w - u)) n else 0) = cv (A u) (A (w - u)) n
    split_ifs <;> first | omega | ring1
  --> ⊢ hsq (cnt (1 * 13 + w)) (1 * 13 + w) A n = half 1 * ∑ u ∈ range (w + 1), cv (A u) (A (1 * 13 + (w - u))) n
  · rw [cnt, if_neg (by omega), hsq, half, if_neg (by omega), show 1 * 13 + w - 13 = w by omega, mul_sum]
    --> ⊢ ∑ u ∈ range (w + 1), (if 2 * u = 1 * 13 + w then 0.5 else 1) * cv (A u) (A (1 * 13 + w - u)) n = ∑ i ∈ range (w + 1), 1 * cv (A i) (A (1 * 13 + (w - i))) n
    refine sum_congr rfl fun u hu => ?_
    --> u : ℕ;  hu : u ∈ range (w + 1)  ⊢ … = 1 * cv (A u) (A (1 * 13 + (w - u))) n
    rw [mem_range] at hu
    --> hu : u < w + 1
    rw [if_neg (by omega), show 1 * 13 + w - u = 1 * 13 + (w - u) by omega]

theorem full_eq (v e n) : full v e n = za e v (n + 1) := (sum_cutoff _ (rows_le v)).symm

section
variable (H : Facts) {v : ℕ} (hv : v < 2)
include H

theorem cA_zero {e r n : ℕ} (hr : r < 20) (hn : 56784 ≤ n) : cA e r n = 0 := if_neg (by have := (H.1 r hr).1; /-> this : blocks r * 1456 ≤ 56784  ⊢ ¬n < blocks r * 1456 -/ omega)

theorem norm_le {r : ℕ} (hr : r < 20) (e n) : ∑ k ∈ range n, |cA e r k| ≤ norm e r := by
  rw [norm, sum_extend (le_max_left 56784 n) fun k hk _ => by rw [cA_zero H hr hk, abs_zero]]
  --> ⊢ ∑ k ∈ range n, |cA e r k| ≤ ∑ k ∈ range (max 56784 n), |cA e r k|
  exact sum_le_sum_of_subset_of_nonneg (range_subset_range.2 (le_max_right _ _)) fun _ _ _ => abs_nonneg _

include hv

theorem za_zero (e n) (hn : 56784 ≤ n) : za e v n = 0 := sum_eq_zero fun w hw => cA_zero H (row_lt hv (mem_range.1 hw)) hn
theorem za_first {e} (he : e < 2) : za e v 0 = 0 := sum_eq_zero fun w hw => (H.2.2.2.1 e he _ (row_lt hv (mem_range.1 hw))).1

theorem trunc {e : ℕ} (he : e < 2) : Tiny tmax 113638 (fun n => half v * cv (za e 0) (za e v) n - zs e v n) (eta v) := by
  refine ⟨fun n hn => ?_, fun n _ => le_trans ?_ (H.2.2.2.2.2.1 v hv e he)⟩
  --> n : ℕ;  hn : n < 2  ⊢ half v * cv (za e 0) (za e v) n - zs e v n = 0
  · have h1 : zs e v n = 0 := sum_eq_zero fun w hw => by
      --> w : ℕ;  hw : w ∈ range (rows v)  ⊢ cS e (v * 13 + w) n = 0
      have := (H.2.2.2.1 e he _ (row_lt hv (mem_range.1 hw))).2
      --> this : cS e (v * 13 + w) 0 = 0 ∧ cS e (v * 13 + w) 1 = 0
      interval_cases n; /-> hn : 0 < 2  ⊢ cS e (v * 13 + w) 0 = 0 -/ exacts [this.1, this.2]
    have h2 : cv (za e 0) (za e v) n = 0 := sum_eq_zero fun k _ => by
      --> k : ℕ;  x✝ : k ∈ range (n + 1)  ⊢ za e 0 k * za e v (n - k) = 0
      rcases (by omega : k = 0 ∨ n - k = 0) with h | h
      --> h : k = 0
      · rw [h, za_first H two_pos he, zero_mul]
      --> h : n - k = 0
      · rw [h, za_first H hv he, mul_zero]
    rw [h1, h2]; /-> ⊢ half v * 0 - 0 = 0 -/ ring
  --> n : ℕ;  x✝ : n < 113638  ⊢ |half v * cv (za e 0) (za e v) n - zs e v n| * tmax ^ n ≤ dropped v e
  have T0 := tmax_mem.1
  --> T0 : 0 < tmax
  have h1 : zs e v n = half v * ∑ u ∈ range 13, ∑ w ∈ range (rows v), if n < reach v (u + w) then cv (cA e u) (cA e (v * 13 + w)) n else 0 := by
    have := sum_diagonals (fun u w => if n < reach v (u + w) then cv (cA e u) (cA e (v * 13 + w)) n else 0) (rows_le v) le_rfl
    --> this : (∑ w ∈ range (rows v), ∑ u ∈ range (w + 1), if n < reach v (u + (w - u)) then cv (cA e u) (cA e (v * 13 + (w - u))) n else 0) = ∑ u ∈ range 13, ∑ v_1 ∈ range (rows v), if u + v_1 < rows v then if n < reach v (u + v_1) then cv (cA e u) (cA e (v * 13 + v_1)) n else 0 else 0
    rw [← this.trans (sum_congr rfl fun u _ => sum_congr rfl fun w _ => ite_eq_left_iff.2 fun h => by simp [reach, h]), zs, mul_sum]
    --> ⊢ ∑ w ∈ range (rows v), cS e (v * 13 + w) n = ∑ i ∈ range (rows v), half v * ∑ u ∈ range (i + 1), if n < reach v (u + (i - u)) then cv (cA e u) (cA e (v * 13 + (i - u))) n else 0
    refine sum_congr rfl fun w hw => ?_
    --> w : ℕ;  hw : w ∈ range (rows v)
    --> ⊢ cS e (v * 13 + w) n = half v * ∑ u ∈ range (w + 1), if n < reach v (u + (w - u)) then cv (cA e u) (cA e (v * 13 + (w - u))) n else 0
    rw [mem_range] at hw
    --> hw : w < rows v
    rw [sum_congr rfl fun u hu => by rw [Nat.add_sub_cancel' (mem_range_succ_iff.1 hu), reach, if_pos hw], sum_ite_irrel]
    --> ⊢ cS e (v * 13 + w) n = half v * if n < blocks (v * 13 + w) * 1456 then ∑ x ∈ range (w + 1), cv (cA e x) (cA e (v * 13 + (w - x))) n else ∑ x ∈ range (w + 1), 0
    split_ifs with h
    --> h : n < blocks (v * 13 + w) * 1456
    --> ⊢ cS e (v * 13 + w) n = half v * ∑ x ∈ range (w + 1), cv (cA e x) (cA e (v * 13 + (w - x))) n
    · rw [T_near H (row_lt hv hw) h he, hsq_eq hv hw]
    --> h : ¬n < blocks (v * 13 + w) * 1456  ⊢ cS e (v * 13 + w) n = half v * ∑ x ∈ range (w + 1), 0
    · rw [cS, if_neg h]; /-> ⊢ 0 = half v * ∑ x ∈ range (w + 1), 0 -/ simp
  have h2 : cv (za e 0) (za e v) n = ∑ u ∈ range 13, ∑ w ∈ range (rows v), cv (cA e u) (cA e (v * 13 + w)) n := by
    simp only [cv, za, sum_mul_sum, zero_mul, zero_add]
    --> ⊢ ∑ k ∈ range (n + 1), ∑ i ∈ range (rows 0), ∑ j ∈ range (rows v), cA e i k * cA e (v * 13 + j) (n - k) = ∑ u ∈ range 13, ∑ w ∈ range (rows v), ∑ k ∈ range (n + 1), cA e u k * cA e (v * 13 + w) (n - k)
    rw [sum_comm]
    --> ⊢ ∑ y ∈ range (rows 0), ∑ x ∈ range (n + 1), ∑ j ∈ range (rows v), cA e y x * cA e (v * 13 + j) (n - x) = …
    exact sum_congr rfl fun _ _ => sum_comm
  rw [h1, h2, ← mul_sub, abs_mul, mul_assoc]
  --> ⊢ |half v| * (|∑ u ∈ range 13, ∑ w ∈ range (rows v), cv (cA e u) (cA e (v * 13 + w)) n - ∑ u ∈ range 13, ∑ w ∈ range (rows v), if n < reach v (u + w) then cv (cA e u) (cA e (v * 13 + w)) n else 0| * tmax ^ n) ≤ dropped v e
  refine (mul_le_of_le_one_left (by positivity) (by unfold half; split_ifs <;> norm_num)).trans ?_
  --> ⊢ … * tmax ^ n ≤ dropped v e
  simp only [← sum_sub_distrib]
  --> ⊢ |∑ x ∈ range 13, ∑ x_1 ∈ range (rows v), (cv (cA e x) (cA e (v * 13 + x_1)) n - if n < reach v (x + x_1) then cv (cA e x) (cA e (v * 13 + x_1)) n else 0)| * tmax ^ n ≤ dropped v e
  refine (mul_le_mul_of_nonneg_right ((abs_sum_le_sum_abs _ _).trans (sum_le_sum fun _ _ => abs_sum_le_sum_abs _ _)) (by positivity)).trans ?_
  --> ⊢ (∑ i ∈ range 13, ∑ i_1 ∈ range (rows v), |cv (cA e i) (cA e (v * 13 + i_1)) n - if n < reach v (i + i_1) then cv (cA e i) (cA e (v * 13 + i_1)) n else 0|) * tmax ^ n ≤ dropped v e
  simp only [sum_mul]
  --> ⊢ ∑ x ∈ range 13, ∑ i ∈ range (rows v), |cv (cA e x) (cA e (v * 13 + i)) n - if n < reach v (x + i) then cv (cA e x) (cA e (v * 13 + i)) n else 0| * tmax ^ n ≤ dropped v e
  refine sum_le_sum fun u hu => sum_le_sum fun w hw => ?_
  --> u : ℕ;  hu : u ∈ range 13;  w : ℕ;  hw : w ∈ range (rows v)
  --> ⊢ |cv (cA e u) (cA e (v * 13 + w)) n - if n < reach v (u + w) then cv (cA e u) (cA e (v * 13 + w)) n else 0| * tmax ^ n ≤ norm e u * norm e (v * 13 + w) * tmax ^ reach v (u + w)
  have n1 := norm_le H (r := u) (by rw [mem_range] at hu; omega) e
  --> n1 : ∀ (n : ℕ), ∑ k ∈ range n, |cA e u k| ≤ norm e u
  have n2 := norm_le H (row_lt hv (mem_range.1 hw)) e
  --> n2 : ∀ (n : ℕ), ∑ k ∈ range n, |cA e (v * 13 + w) k| ≤ norm e (v * 13 + w)
  have p1 : 0 ≤ norm e u := (sum_range_zero _).ge.trans (n1 0)
  have p2 : 0 ≤ norm e (v * 13 + w) := (sum_range_zero _).ge.trans (n2 0)
  split_ifs with h
  --> h : n < reach v (u + w)
  --> ⊢ |cv (cA e u) (cA e (v * 13 + w)) n - cv (cA e u) (cA e (v * 13 + w)) n| * tmax ^ n ≤ …
  · rw [sub_self, abs_zero, zero_mul]; /-> ⊢ 0 ≤ norm e u * norm e (v * 13 + w) * tmax ^ reach v (u + w) -/ exact mul_nonneg (mul_nonneg p1 p2) (pow_nonneg T0.le _)
  --> h : ¬n < reach v (u + w)
  --> ⊢ |cv (cA e u) (cA e (v * 13 + w)) n - 0| * tmax ^ n ≤ norm e u * norm e (v * 13 + w) * tmax ^ reach v (u + w)
  refine mul_le_mul ?_ (pow_le_pow_of_le_one T0.le tmax_le (not_lt.1 h)) (pow_nonneg T0.le _) (mul_nonneg p1 p2)
  --> ⊢ |cv (cA e u) (cA e (v * 13 + w)) n - 0| ≤ norm e u * norm e (v * 13 + w)
  rw [sub_zero]
  --> ⊢ |cv (cA e u) (cA e (v * 13 + w)) n| ≤ norm e u * norm e (v * 13 + w)
  refine (abs_sum_le_sum_abs _ _).trans (le_trans ?_ (mul_le_mul_of_nonneg_right (n1 (n + 1)) p2))
  --> ⊢ ∑ i ∈ range (n + 1), |cA e u i * cA e (v * 13 + w) (n - i)| ≤ (∑ k ∈ range (n + 1), |cA e u k|) * norm e (v * 13 + w)
  rw [sum_mul]
  --> ⊢ … ≤ ∑ i ∈ range (n + 1), |cA e u i| * norm e (v * 13 + w)
  refine sum_le_sum fun k _ => ?_
  --> k : ℕ;  x✝ : k ∈ range (n + 1)
  --> ⊢ |cA e u k * cA e (v * 13 + w) (n - k)| ≤ |cA e u k| * norm e (v * 13 + w)
  rw [abs_mul]
  --> ⊢ |cA e u k| * |cA e (v * 13 + w) (n - k)| ≤ |cA e u k| * norm e (v * 13 + w)
  exact mul_le_mul_of_nonneg_left ((single_le_sum (f := fun k => |cA e (v * 13 + w) k|) (fun _ _ => abs_nonneg _)
    (self_mem_range_succ _)).trans (n2 _)) (abs_nonneg _)

theorem residual {t : ℝ} (ht : t ∈ Set.Icc 0 tmax) :
    |resid lam ka kb (ev cQ t) (t * (sig * ev cP t)) (ev cG t) (ev cH t) (ev (th cG) t) (ev (th cH) t) (half v)
      (ev (za 0 0) t) (ev (th (za 0 0)) t) (ev (th (th (za 0 0))) t) (ev (za 0 v) t) (ev (th (za 0 v)) t) (ev (th (th (za 0 v))) t)| ≤
      2 ^ 112 * eta v * t ^ 2 := by
  obtain ⟨c0, p⟩ := op_pol (z := za 0 0) (y := za 0 v) (fun n hn => za_zero H two_pos 0 n hn.le) (fun n hn => za_zero H hv 0 n hn.le) (half v) t
  --> c0 : ∀ j < 7, ∀ (k : ℕ), 69 < k → co j k = 0
  --> p : Pol (fun n => op₁ (za 0 v) n + op₂ (fun n => half v * cv (za 0 0) (za 0 v) n) (fun n => half v * cv (th (za 0 0)) (th (za 0 v)) n) n) 113637 t (resid lam ka kb (ev cQ t) (t * (sig * ev cP t)) (ev cG t) (ev cH t) (ev (th cG) t) (ev (th cH) t) (half v) (ev (za 0 0) t) (ev (th (za 0 0)) t) (ev (th (th (za 0 0))) t) (ev (za 0 v) t) (ev (th (za 0 v)) t) (ev (th (th (za 0 v))) t))
  have T0 := tmax_mem.1
  --> T0 : 0 < tmax
  have cb : ∀ j < 7, ∀ k, |co j k| ≤ 1099511627776 := fun j hj k => by
    --> j : ℕ;  hj : j < 7;  k : ℕ  ⊢ |co j k| ≤ 1099511627776
    by_cases h : k < 70
    --> h : k < 70
    · exact H.2.2.2.2.1 j hj k h
    --> h : ¬k < 70
    · rw [c0 j hj k (by omega)]; /-> ⊢ |0| ≤ 1099511627776 -/ norm_num
  have e : ∀ n, res v n = op₁ (za 0 v) n + op₂ (zs 0 v) (zs 1 v) n := fun n => by
    --> n : ℕ  ⊢ res v n = op₁ (za 0 v) n + op₂ (zs 0 v) (zs 1 v) n
    simp only [op₁, op₂, cv, th, za, zs, mul_sum, ← sum_add_distrib]
    --> ⊢ res v n = ∑ x ∈ range (n + 1), ∑ x_1 ∈ range (rows v), (co 0 x * cA 0 (v * 13 + x_1) (n - x) + co 1 x * (↑(n - x) * cA 0 (v * 13 + x_1) (n - x)) + co 2 x * (↑(n - x) * (↑(n - x) * cA 0 (v * 13 + x_1) (n - x))) + (co 3 x * cS 0 (v * 13 + x_1) (n - x) + co 4 x * (↑(n - x) * cS 0 (v * 13 + x_1) (n - x)) + co 5 x * (↑(n - x) * (↑(n - x) * cS 0 (v * 13 + x_1) (n - x))) + co 6 x * cS 1 (v * 13 + x_1) (n - x)))
    rw [sum_comm]
    --> ⊢ res v n = ∑ y ∈ range (rows v), ∑ x ∈ range (n + 1), (co 0 x * cA 0 (v * 13 + y) (n - x) + co 1 x * (↑(n - x) * cA 0 (v * 13 + y) (n - x)) + co 2 x * (↑(n - x) * (↑(n - x) * cA 0 (v * 13 + y) (n - x))) + (co 3 x * cS 0 (v * 13 + y) (n - x) + co 4 x * (↑(n - x) * cS 0 (v * 13 + y) (n - x)) + co 5 x * (↑(n - x) * (↑(n - x) * cS 0 (v * 13 + y) (n - x))) + co 6 x * cS 1 (v * 13 + y) (n - x)))
    refine sum_congr rfl fun w _ => ?_
    --> w : ℕ;  x✝ : w ∈ range (rows v)
    --> ⊢ rowres (v * 13 + w) n = ∑ x ∈ range (n + 1), (co 0 x * cA 0 (v * 13 + w) (n - x) + co 1 x * (↑(n - x) * cA 0 (v * 13 + w) (n - x)) + co 2 x * (↑(n - x) * (↑(n - x) * cA 0 (v * 13 + w) (n - x))) + (co 3 x * cS 0 (v * 13 + w) (n - x) + co 4 x * (↑(n - x) * cS 0 (v * 13 + w) (n - x)) + co 5 x * (↑(n - x) * (↑(n - x) * cS 0 (v * 13 + w) (n - x))) + co 6 x * cS 1 (v * 13 + w) (n - x)))
    rw [rowres, sum_cutoff _ (min_le_right _ _)]
    --> ⊢ (∑ k ∈ range (n + 1), if k < min 70 (n + 1) then if n - k < blocks (v * 13 + w) * 1456 then weight 0 k (n - k) * T (base (v * 13 + w) + p0 (n - k) 3) + weight 3 k (n - k) * T (base (v * 13 + w) + p0 (n - k) 0) + co 6 k * T (base (v * 13 + w) + p0 (n - k) 1) else 0 else 0) = …
    refine sum_congr rfl fun k hk => ?_
    --> k : ℕ;  hk : k ∈ range (n + 1)
    --> ⊢ (if k < min 70 (n + 1) then … else 0) = co 0 k * cA 0 (v * 13 + w) (n - k) + co 1 k * (↑(n - k) * cA 0 (v * 13 + w) (n - k)) + co 2 k * (↑(n - k) * (↑(n - k) * cA 0 (v * 13 + w) (n - k))) + (co 3 k * cS 0 (v * 13 + w) (n - k) + co 4 k * (↑(n - k) * cS 0 (v * 13 + w) (n - k)) + co 5 k * (↑(n - k) * (↑(n - k) * cS 0 (v * 13 + w) (n - k))) + co 6 k * cS 1 (v * 13 + w) (n - k))
    rw [mem_range] at hk
    --> hk : k < n + 1
    by_cases h : k < 70
    --> h : k < 70
    · rw [if_pos (by omega)]
      --> ⊢ (if n - k < blocks (v * 13 + w) * 1456 then … else 0) = …
      simp only [cA, cS, weight, pow_zero, Nat.cast_one]
      split_ifs <;> ring
    --> h : ¬k < 70
    · rw [if_neg (by omega)]
      --> ⊢ 0 = co 0 k * cA 0 (v * 13 + w) (n - k) + co 1 k * (↑(n - k) * cA 0 (v * 13 + w) (n - k)) + co 2 k * (↑(n - k) * (↑(n - k) * cA 0 (v * 13 + w) (n - k))) + (co 3 k * cS 0 (v * 13 + w) (n - k) + co 4 k * (↑(n - k) * cS 0 (v * 13 + w) (n - k)) + co 5 k * (↑(n - k) * (↑(n - k) * cS 0 (v * 13 + w) (n - k))) + co 6 k * cS 1 (v * 13 + w) (n - k))
      simp [fun j hj => c0 j hj k (by omega)]
  obtain ⟨r0, r1, r2⟩ := H.2.2.2.2.2.2.1 v hv
  --> r0 : res v 0 = 0;  r1 : res v 1 = 0;  r2 : ∀ n < 113638, |res v n| * tpow (n / 16) ≤ eta v
  have R : Tiny tmax 113638 (res v) (eta v) := ⟨fun n hn => by interval_cases n <;> assumption, fun n hn =>
    (mul_le_mul_of_nonneg_left (pow_le_pow_of_le_one T0.le tmax_le (Nat.mul_div_le n 16)) (abs_nonneg _)).trans (r2 n hn)⟩
  have a := trunc H hv two_pos
  --> a : Tiny tmax 113638 (fun n => half v * cv (za 0 0) (za 0 v) n - zs 0 v n) (eta v)
  have b := trunc H hv one_lt_two
  --> b : Tiny tmax 113638 (fun n => half v * cv (za 1 0) (za 1 v) n - zs 1 v n) (eta v)
  have all := R.add T0 ((((a.mul T0 tmax_le (cb 3 (by omega))).add T0 ((a.theta T0).mul T0 tmax_le (cb 4 (by omega)))).add T0
    (((a.theta T0).theta T0).mul T0 tmax_le (cb 5 (by omega)))).add T0 (b.mul T0 tmax_le (cb 6 (by omega))))
  refine (Tiny.value (d := 113637) T0 all ht (p.congr fun n => ?_)).trans (mul_le_mul_of_nonneg_right ?_ (sq_nonneg t))
  --> n : ℕ
  --> ⊢ res v n + (cv (co 3) (fun n => half v * cv (za 0 0) (za 0 v) n - zs 0 v n) n + cv (co 4) (th fun n => half v * cv (za 0 0) (za 0 v) n - zs 0 v n) n + cv (co 5) (th (th fun n => half v * cv (za 0 0) (za 0 v) n - zs 0 v n)) n + cv (co 6) (fun n => half v * cv (za 1 0) (za 1 v) n - zs 1 v n) n) = op₁ (za 0 v) n + op₂ (fun n => half v * cv (za 0 0) (za 0 v) n) (fun n => half v * cv (th (za 0 0)) (th (za 0 v)) n) n
  · rw [e, add_assoc (op₁ _ _), add_right_inj, th_za, th_za]
    --> ⊢ op₂ (zs 0 v) (zs 1 v) n + … = op₂ … (fun n => half v * cv (za 1 0) (za 1 v) n) n
    generalize cv (za 0 0) (za 0 v) = S; generalize cv (za 1 0) (za 1 v) = S'
    --> S S' : ℕ → ℝ
    --> ⊢ op₂ (zs 0 v) (zs 1 v) n + (cv (co 3) (fun n => half v * S n - zs 0 v n) n + cv (co 4) (th fun n => half v * S n - zs 0 v n) n + cv (co 5) (th (th fun n => half v * S n - zs 0 v n)) n + cv (co 6) (fun n => half v * S' n - zs 1 v n) n) = op₂ (fun n => half v * S n) (fun n => half v * S' n) n
    simp only [op₂, cv, th, ← sum_add_distrib]
    exact sum_congr rfl fun _ _ => by ring
  --> ⊢ ↑(113637 + 1) * ((eta v + (↑113638 * (1099511627776 * eta v) + ↑113638 * (1099511627776 * (↑113638 * eta v)) + ↑113638 * (1099511627776 * (↑113638 * (↑113638 * eta v))) + ↑113638 * (1099511627776 * eta v))) / tmax ^ 2) ≤ 2 ^ 112 * eta v
  · have := eta_pos v
    --> this : 0 < eta v
    generalize eta v = η at this
    --> η : ℝ;  this : 0 < η
    --> ⊢ ↑(113637 + 1) * ((η + (↑113638 * (1099511627776 * η) + ↑113638 * (1099511627776 * (↑113638 * η)) + ↑113638 * (1099511627776 * (↑113638 * (↑113638 * η))) + ↑113638 * (1099511627776 * η))) / tmax ^ 2) ≤ 2 ^ 112 * η
    unfold tmax; norm_num; /-> ⊢ 113638 * ((η + (113638 * (1099511627776 * η) + 113638 * (1099511627776 * (113638 * η)) + 113638 * (1099511627776 * (113638 * (113638 * η))) + 113638 * (1099511627776 * η))) / (1535620969 / 17179869184)) ≤ 5192296858534827628530496329220096 * η -/ linarith

theorem full_pol (e t) : Pol (full v e) 57119 t (ev (full v e) t) := .of (fun n hn => by rw [full_eq, za_zero H hv _ _ (by omega)]) t

theorem smooth : Th (ev (za 0 v)) (ev (th (za 0 v))) ∧ Th (ev (th (za 0 v))) (ev (th (th (za 0 v)))) ∧
    Continuous (ev (full v 0)) ∧ Continuous (ev (full v 1)) ∧ ev (full v 1) 0 = ev (full v 0) 0 ∧
    ∀ t, ev (za 0 v) t = t * ev (full v 0) t ∧ ev (th (za 0 v)) t = t * ev (full v 1) t := by
  have p := Pol.of fun n (hn : 56784 < n) => za_zero H hv 0 n hn.le
  --> p : ∀ (t : ℝ), Pol (za 0 v) 56784 t (ev (za 0 v) t)
  have q := fun e (he : e < 2) t => ((full_pol H hv e t).shift (za_first H hv he) fun n => (full_eq _ _ _).symm).eq
  --> q : ∀ e < 2, ∀ (t : ℝ), ev (za e v) t = t * ev (full v e) t
  refine ⟨⟨(p 0).cont, fun t => (p t).deriv⟩, ⟨(p 0).theta.cont, fun t => (p t).theta.deriv⟩, (full_pol H hv 0 0).cont,
    (full_pol H hv 1 0).cont, ?_, fun t => ⟨q 0 two_pos t, th_za v ▸ q 1 one_lt_two t⟩⟩
  --> ⊢ ev (full v 1) 0 = ev (full v 0) 0
  rw [ev_zero, ev_zero, full_eq, full_eq, ← th_za, th]; /-> ⊢ ↑(0 + 1) * za 0 v (0 + 1) = za 0 v (0 + 1) -/ simp

def long (j : ℕ) : ℝ := ∑ w ∈ range 13, word j w

theorem value {e : ℕ} (he : e < 2) (ht : |long 4| ≤ 1) : |ev (full v e) (long 4) - long (2 * v + e)| ≤ 2 ^ 240 * eta 0 + 2 ^ 240 * eta v := by
  have ⟨_, _, _, _, _, _, _, h0, h1, h2, h3, _⟩ := H
  --> left✝⁶ : ∀ r < 20, blocks r * 1456 ≤ 56784 ∧ (∀ m < blocks r, rowof (start r + m) = r) ∧ (∀ u < r, start u + blocks u ≤ start r) ∧ ∀ u < cnt r, blocks r ≤ blocks u ∧ blocks r ≤ blocks (r - u)
  --> left✝⁵ : 0 < Dn 0 ∧ ∀ j < 104, ∀ a < 52, ∀ b < 52, toom 0 52 j a b = if a + b = j then Dn 0 else 0
  --> left✝⁴ : 0 < Dn 1 ∧ ∀ j < 56, ∀ a < 28, ∀ b < 28, toom 1 28 j a b = if a + b = j then Dn 1 else 0
  --> left✝³ : ∀ e < 2, ∀ r < 20, cA e r 0 = 0 ∧ cS e r 0 = 0 ∧ cS e r 1 = 0
  --> left✝² : ∀ j < 7, ∀ k < 70, |co j k| ≤ 1099511627776;  left✝¹ : ∀ v < 2, ∀ e < 2, dropped v e ≤ eta v
  --> left✝ : ∀ v < 2, res v 0 = 0 ∧ res v 1 = 0 ∧ ∀ n < 113638, |res v n| * tpow (n / 16) ≤ eta v
  --> h0 : ∑ w ∈ range 13, pw 0 w = 1
  --> h1 : ∀ j < 476, |∑ w ∈ range 26, (∑ u ∈ range (w + 1), tw u * pw j (w - u) - pw (j + 1) w)| ≤ eta 0
  --> h2 : ∀ v < 2, ∀ e < 2, ∀ k < 120, |∑ w ∈ range 26, (chunk v e k w + ∑ u ∈ range (w + 1), hw v e (k + 1) u * pw 476 (w - u) - hw v e k w)| ≤ eta 0 ∧ |∑ w ∈ range 13, hw v e (k + 1) w| ≤ 1152921504606846976 ∧ ∀ j < 476, |full v e (k * 476 + j)| ≤ 1152921504606846976
  --> h3 : ∀ v < 2, ∀ e < 2, |∑ w ∈ range 13, (hw v e 0 w - word (2 * v + e) w)| ≤ 2 ^ 240 * eta v
  --> right✝ : (∀ v < 2, ∀ e < 2, (∑ n ∈ range 57120, |full v e n - short (2 * v + e) 30 n| * if n < 128 then tmax ^ n else 0.5 ^ n) ≤ 0.5 ^ 24) ∧ |∑ w ∈ range 13, word 4 w| ≤ 1 ∧ True
  have zp : ∀ j k, 13 ≤ k → pw j k = 0 := fun j k h => if_neg (by omega)
  have := horner_blocks (t := long 4) (m := 476) (N := 120) (B := 1152921504606846976) (f := full v e) (P := fun j => ∑ w ∈ range 13, pw j w)
    (h := fun k => ∑ w ∈ range 13, hw v e k w) ht (eta_pos 0).le h0
    (fun j hj => by
      --> j : ℕ;  hj : j < 476  ⊢ |long 4 * ∑ w ∈ range 13, pw j w - ∑ w ∈ range 13, pw (j + 1) w| ≤ eta 0
      have := h1 j hj
      --> this : |∑ w ∈ range 26, (∑ u ∈ range (w + 1), tw u * pw j (w - u) - pw (j + 1) w)| ≤ eta 0
      rwa [sum_sub_distrib, sum_words (K := 13) (f := tw) (fun k h => if_neg (by omega)) (zp j),
        ← sum_extend (a := 13) (b := 26) (by omega) fun k h _ => zp (j + 1) k h] at this)
    (sum_eq_zero fun _ _ => if_neg (by omega))
    (fun k hk => by
      --> k : ℕ;  hk : k < 120
      --> ⊢ |∑ j ∈ range 476, full v e (k * 476 + j) * ∑ w ∈ range 13, pw j w + (∑ w ∈ range 13, hw v e (k + 1) w) * ∑ w ∈ range 13, pw 476 w - ∑ w ∈ range 13, hw v e k w| ≤ eta 0 ∧ |∑ w ∈ range 13, hw v e (k + 1) w| ≤ 1152921504606846976 ∧ ∀ j < 476, |full v e (k * 476 + j)| ≤ 1152921504606846976
      obtain ⟨a, b⟩ := h2 v hv e he k hk
      --> a : |∑ w ∈ range 26, (chunk v e k w + ∑ u ∈ range (w + 1), hw v e (k + 1) u * pw 476 (w - u) - hw v e k w)| ≤ eta 0
      --> b : |∑ w ∈ range 13, hw v e (k + 1) w| ≤ 1152921504606846976 ∧ ∀ j < 476, |full v e (k * 476 + j)| ≤ 1152921504606846976
      refine ⟨?_, b⟩
      --> ⊢ |∑ j ∈ range 476, full v e (k * 476 + j) * ∑ w ∈ range 13, pw j w + (∑ w ∈ range 13, hw v e (k + 1) w) * ∑ w ∈ range 13, pw 476 w - ∑ w ∈ range 13, hw v e k w| ≤ eta 0
      have c : ∀ w, chunk v e k w = ∑ j ∈ range 476, ∑ u ∈ range (w + 1), cF v e (k * 476 + j) u * pw j (w - u) := fun w =>
        sum_congr rfl fun j _ => sum_congr rfl fun u _ => ite_eq_left_iff.2 fun h => by
          --> w j : ℕ;  x✝¹ : j ∈ range 476;  u : ℕ;  x✝ : u ∈ range (w + 1)
          --> h : ¬(u < rows v ∧ w - u < 13 ∧ k * 476 + j + 1 < blocks (v * 13 + u) * 1456)
          --> ⊢ 0 = cF v e (k * 476 + j) u * pw j (w - u)
          simp only [not_and_or] at h
          --> h : ¬u < rows v ∨ ¬w - u < 13 ∨ ¬k * 476 + j + 1 < blocks (v * 13 + u) * 1456
          rcases h with h | h | h
          --> h : ¬u < rows v
          · rw [cF, if_neg h, zero_mul]
          --> h : ¬w - u < 13
          · rw [pw, if_neg h, mul_zero]
          --> h : ¬k * 476 + j + 1 < blocks (v * 13 + u) * 1456
          · rw [cF, cA, if_neg h, ite_self, zero_mul]
      simp only [c] at a
      --> a : |∑ x ∈ range 26, (∑ j ∈ range 476, ∑ u ∈ range (x + 1), cF v e (k * 476 + j) u * pw j (x - u) + ∑ u ∈ range (x + 1), hw v e (k + 1) u * pw 476 (x - u) - hw v e k x)| ≤ eta 0
      rwa [sum_sub_distrib, sum_add_distrib, sum_words (K := 13) (f := hw v e (k + 1)) (fun k h => if_neg (by omega)) (zp _), sum_comm,
        sum_congr rfl fun j _ => sum_words (K := 13) (f := cF v e (k * 476 + j)) (fun k h => if_neg (by have := rows_le v; omega)) (zp j),
        ← sum_extend (f := hw v e k) (a := 13) (b := 26) (by omega) fun k h _ => if_neg (by omega)] at a)
  --> this : |∑ n ∈ range (120 * 476), full v e n * long 4 ^ n - ∑ w ∈ range 13, hw v e 0 w| ≤ ↑120 * (eta 0 + (↑476 + 1) * (1152921504606846976 * (↑476 * eta 0)))
  have h3 := h3 v hv e he
  --> h3 : |∑ w ∈ range 13, (hw v e 0 w - word (2 * v + e) w)| ≤ 2 ^ 240 * eta v
  rw [sum_sub_distrib] at h3
  --> h3 : |∑ x ∈ range 13, hw v e 0 x - ∑ x ∈ range 13, word (2 * v + e) x| ≤ 2 ^ 240 * eta v
  rw [(full_pol H hv e _).eq_sum, show 57119 + 1 = 120 * 476 by norm_num]
  --> ⊢ |∑ n ∈ range (120 * 476), full v e n * long 4 ^ n - long (2 * v + e)| ≤ 2 ^ 240 * eta 0 + 2 ^ 240 * eta v
  refine (abs_sub_le _ _ _).trans (add_le_add (this.trans ?_) h3)
  --> ⊢ ↑120 * (eta 0 + (↑476 + 1) * (1152921504606846976 * (↑476 * eta 0))) ≤ 2 ^ 240 * eta 0
  have := eta_pos 0
  --> this : 0 < eta 0
  generalize eta 0 = η at this
  --> η : ℝ;  this : 0 < η  ⊢ ↑120 * (η + (↑476 + 1) * (1152921504606846976 * (↑476 * η))) ≤ 2 ^ 240 * η
  push_cast; /-> ⊢ 120 * (η + (476 + 1) * (1152921504606846976 * (476 * η))) ≤ 2 ^ 240 * η -/ linarith only [this]

theorem rough {e : ℕ} (he : e < 2) {t : ℝ} (ht : t ∈ Set.Icc 0 tmax) : |ev (full v e) t - ev (short (2 * v + e) 30) t| ≤ 0.5 ^ 24 := by
  rw [((full_pol H hv e t).sub ((short_pol (2 * v + e) 29 t).mono 57119)).eq_sum, show 57119 + 1 = 57120 by norm_num]
  --> ⊢ |∑ n ∈ range 57120, (full v e n - short (2 * v + e) (29 + 1) n) * t ^ n| ≤ 0.5 ^ 24
  refine (abs_sum_le_sum_abs _ _).trans (le_trans (sum_le_sum fun n _ => ?_) (H.2.2.2.2.2.2.2.2.2.2.2.1 v hv e he))
  --> n : ℕ;  x✝ : n ∈ range 57120
  --> ⊢ |…| ≤ |full v e n - short (2 * v + e) 30 n| * if n < 128 then tmax ^ n else 0.5 ^ n
  rw [abs_mul, abs_pow, abs_of_nonneg ht.1]
  --> ⊢ |full v e n - short (2 * v + e) (29 + 1) n| * t ^ n ≤ …
  refine mul_le_mul_of_nonneg_left ?_ (abs_nonneg _)
  --> ⊢ t ^ n ≤ if n < 128 then tmax ^ n else 0.5 ^ n
  split_ifs
  --> h✝ : n < 128  ⊢ t ^ n ≤ tmax ^ n
  exacts [pow_le_pow_left₀ ht.1 ht.2 _, pow_le_pow_left₀ ht.1 (ht.2.trans tmax_mem.2) _]

end
end Numerics
end Engine

/-! ## This instance -/
noncomputable section Main
open Finset
namespace Numerics

def shortList (j n e : ℕ) : List ℤ := (List.range n).map fun k : ℕ => (k ^ e : ℕ) * ((small (j * 64 + k) : ℤ) - 4611686018427387904)

theorem short_ev (j d : ℕ) (t : ℝ) : lval t (shortList j (d + 1) 0) = ev (short j (d + 1)) t ∧
    lval t (shortList j (d + 1) 1) = ev (th (short j (d + 1))) t := by
  rw [(short_pol j d t).theta.eq_sum, (short_pol j d t).eq_sum, shortList, shortList, lp_range, lp_range]
  --> ⊢ ∑ k ∈ range (d + 1), ↑(↑(k ^ 0) * (↑(small (j * 64 + k)) - 4611686018427387904)) * 0.5 ^ 40 * t ^ k = ∑ n ∈ range (d + 1), short j (d + 1) n * t ^ n ∧ ∑ k ∈ range (d + 1), ↑(↑(k ^ 1) * (↑(small (j * 64 + k)) - 4611686018427387904)) * 0.5 ^ 40 * t ^ k = ∑ n ∈ range (d + 1), th (short j (d + 1)) n * t ^ n
  constructor <;> refine sum_congr rfl fun k hk => ?_ <;> simp only [th, short, if_pos (mem_range.1 hk)] <;> push_cast <;> ring

def litN (k : ℕ) : ℕ := (if k < 39 then (if k < 19 then (if k < 9 then (if k < 4 then (if k < 2 then (if k < 1 then 242815967747389654649332… (a table of numbers)

set_option linter.unusedSimpArgs false in
theorem lit_eq (k : ℕ) : lit k = litN k := by
  simp only [lit, litN, Nat.cast_ite, Nat.cast_ofNat, Nat.cast_zero, Nat.cast_one]

def longZ (b j : ℕ) : ℤ := (∑ w ∈ range 13, litN (j * 13 + w) * 2 ^ (b - (w * 7517 + 7645)) : ℕ) - (1024 * 2 ^ b : ℕ)

theorem long_eq {b : ℕ} (hb : 97849 ≤ b) (j : ℕ) : (longZ b j : ℝ) / (2 ^ b : ℕ) = long j := by
  have : ∀ w ∈ range 13, word j w * (2 ^ b : ℕ) = (litN (j * 13 + w) * 2 ^ (b - (w * 7517 + 7645)) : ℕ) -
      if w = 0 then ((1024 * 2 ^ b : ℕ) : ℝ) else 0 := fun w hw => by
    --> w : ℕ;  hw : w ∈ range 13
    --> ⊢ word j w * ↑(2 ^ b) = ↑(litN (j * 13 + w) * 2 ^ (b - (w * 7517 + 7645))) - if w = 0 then ↑(1024 * 2 ^ b) else 0
    rw [mem_range] at hw
    --> hw : w < 13
    rw [word, if_pos hw, sub_mul, mul_assoc, unit, half_pow (by omega), lit_eq]
    --> ⊢ ↑(litN (j * 13 + w)) * ↑(2 ^ (b - (w * 7517 + 7645))) - ↑(if w = 0 then 1024 else 0) * ↑(2 ^ b) = …
    split_ifs <;> push_cast <;> simp only [zero_mul]
  rw [div_eq_iff (by positivity), long, sum_mul, sum_congr rfl this, sum_sub_distrib, sum_ite_eq', if_pos (mem_range.2 (by omega)), longZ,
    Int.cast_sub, Int.cast_natCast, Int.cast_natCast, Nat.cast_sum]

theorem bounds (D : Setup) (b tm d₁ d₂ lo hi dg : ℕ) (hs : D.s = stiffness) (hb : 97849 ≤ b)
    (lists : D.P = shortList 4 10 0 ∧ D.Q = shortList 5 11 0 ∧ D.P₁ = shortList 4 10 1 ∧ D.Q₁ = shortList 5 11 1 ∧
      D.Z₀ = shortList 0 30 0 ∧ D.Z₁ = shortList 1 30 0 ∧ D.Y₀ = shortList 2 30 0 ∧ D.Y₁ = shortList 3 30 0)
    (consts : lam = D.k * D.χ ∧ ka = D.k * D.χ * (1 + D.s) / D.s ∧ kb = D.k * D.χ * (1 + D.s) ∧ sig = D.s / (3 * D.k) ∧ tmax = tm / 1048576)
    (grid : D.Upto (tm * 1048576))
    (fin : D.final (2 ^ b) (2 ^ (b - 97621)) (2 ^ (b - 48970)) tm (longZ b) (piBall (2 ^ b) d₁ d₂)
      (.frac (2 ^ b) lo (10 ^ dg)) (.frac (2 ^ b) hi (10 ^ dg)) = true) (H : Facts) :
    Claim (-OfScientific.ofScientific hi true dg) ∧ ¬Claim (-OfScientific.ofScientific lo true dg) := by
  obtain ⟨l1, l2, l3, l4, l5, l6, l7, l8⟩ := lists
  --> l1 : D.P = shortList 4 10 0;  l2 : D.Q = shortList 5 11 0;  l3 : D.P₁ = shortList 4 10 1
  --> l4 : D.Q₁ = shortList 5 11 1;  l5 : D.Z₀ = shortList 0 30 0;  l6 : D.Z₁ = shortList 1 30 0
  --> l7 : D.Y₀ = shortList 2 30 0;  l8 : D.Y₁ = shortList 3 30 0
  obtain ⟨k1, k2, k3, k4, k5⟩ := consts
  --> k1 : lam = D.k * D.χ;  k2 : ka = D.k * D.χ * (1 + D.s) / D.s;  k3 : kb = D.k * D.χ * (1 + D.s)
  --> k4 : sig = D.s / (3 * D.k);  k5 : tmax = ↑tm / 1048576
  have eP : ∀ t, lval t D.P = ev cP t := fun t => l1 ▸ (short_ev 4 9 t).1
  have eQ : ∀ t, lval t D.Q = ev cQ t := fun t => l2 ▸ (short_ev 5 10 t).1
  have eP₁ : ∀ t, lval t D.P₁ = ev (th cP) t := fun t => l3 ▸ (short_ev 4 9 t).2
  have eQ₁ : ∀ t, lval t D.Q₁ = ev (th cQ) t := fun t => l4 ▸ (short_ev 5 10 t).2
  have eH : ∀ t, D.H t = ev cH t := fun t => by rw [Setup.H, eP, eQ, eP₁, eQ₁, (pH t).eq]
  have step : ∀ a b c : ℕ, a + c ≤ b → (0.5 : ℝ) ^ b ≤ 0.5 ^ a * 0.5 ^ c := fun a b c h => by
    --> hb : 97849 ≤ b✝
    --> fin : D.final (2 ^ b✝) (2 ^ (b✝ - 97621)) (2 ^ (b✝ - 48970)) tm (longZ b✝) (piBall (2 ^ b✝) d₁ d₂) (Ball.frac (2 ^ b✝) (↑lo) (10 ^ dg)) (Ball.frac (2 ^ b✝) (↑hi) (10 ^ dg)) = true
    --> a c : ℕ;  h : a + c ≤ b  ⊢ 0.5 ^ b ≤ 0.5 ^ a * 0.5 ^ c
    rw [← pow_add]; /-> ⊢ 0.5 ^ b ≤ 0.5 ^ (a + c) -/ exact pow_le_pow_of_le_one (by norm_num) (by norm_num) h
  have η01 : 2 ^ 171 * eta 0 ≤ eta 1 := by
    have : eta 0 ≤ 0.5 ^ 171 * eta 1 := step _ _ _ (by decide)
    generalize eta 0 = x, eta 1 = y at this
    --> x y : ℝ;  this : x ≤ 0.5 ^ 171 * y  ⊢ 2 ^ 171 * x ≤ y
    norm_num at this; /-> this : x ≤ 1 / 2993155353253689176481146537402947624255349848014848 * y -/ linarith only [this]
  have η1 : 2 ^ 160 * (2 ^ 131 * eta 1) ≤ 1 / 2 ^ 30 := by
    have : eta 1 ≤ 0.5 ^ 171 * 0.5 ^ 150 := step _ _ _ (by decide)
    generalize eta 1 = y at this
    --> y : ℝ;  this : y ≤ 0.5 ^ 171 * 0.5 ^ 150  ⊢ 2 ^ 160 * (2 ^ 131 * y) ≤ 1 / 2 ^ 30
    norm_num at this; linarith only [this]
  have val := fun v (hv : v < 2) e (he : e < 2) => value H hv he H.2.2.2.2.2.2.2.2.2.2.2.2.1
  --> val : ∀ v < 2, ∀ e < 2, |ev (full v e) (long 4) - long (2 * v + e)| ≤ 2 ^ 240 * eta 0 + 2 ^ 240 * eta v
  simp only [← long_eq hb] at val
  --> val : ∀ v < 2, ∀ e < 2, |ev (full v e) (↑(longZ b 4) / ↑(2 ^ b)) - ↑(longZ b (2 * v + e)) / ↑(2 ^ b)| ≤ 2 ^ 240 * eta 0 + 2 ^ 240 * eta v
  rw [decimal_eq, decimal_eq]
  --> ⊢ Claim (-(↑↑hi / ↑(10 ^ dg))) ∧ ¬Claim (-(↑↑lo / ↑(10 ^ dg)))
  refine D.conclude (η₀ := eta 0) (η₁ := eta 1) hs fin (piBall_has _ _ _) (Ball.has_frac _ _ (by positivity)) (Ball.has_frac _ _ (by positivity))
    (by positivity) (half_pow (a := 97621) (by omega)) (half_pow (a := 48970) (by omega)) (eta_pos 0).le η01 η1
    (val 0 two_pos 0 two_pos) (val 0 two_pos 1 one_lt_two) (val 1 one_lt_two 0 two_pos) (val 1 one_lt_two 1 one_lt_two) ?_
  generalize (longZ b 4 : ℝ) / (2 ^ b : ℕ) = t₀
  --> t₀ : ℝ  ⊢ (long)
  intro T A s0 k0 χ0 T0 L0 (T1 : t₀ < _) X0 X1 LX
  --> T : ℝ;  A : Pt;  s0 : 0 < D.s;  k0 : 0 < D.k;  χ0 : 0 < D.χ;  T0 : 0 < T;  L0 : 0 < ↑D.L
  --> T1 : t₀ < ↑↑tm / ↑1048576;  X0 : 1 / 20 ≤ A.x;  X1 : A.x ≤ 1;  LX : ↑D.L * A.x ≤ 50
  --> ⊢ ∃ E, Track D.s A.x E ∧ |(E A.x).u - A.u| ≤ 2 ^ 160 * (2 ^ 130 * eta 0) ∧ |(E A.x).w - A.w| ≤ 2 ^ 160 * (2 ^ 130 * eta 0) ∧ |(E A.x).φ - A.φ| ≤ 2 ^ 160 * (2 ^ 131 * eta 1) ∧ |(E A.x).ψ - A.ψ| ≤ 2 ^ 160 * (2 ^ 131 * eta 1)
  push_cast at T1
  --> T1 : t₀ < ↑tm / 1048576
  have mem : ∀ t ∈ Set.Icc 0 t₀, t ∈ Set.Icc 0 tmax := fun t ht => ⟨ht.1, k5 ▸ ht.2.trans T1.le⟩
  have th' : ∀ {f d} {F : ℝ → ℝ}, (∀ t, Pol f d t (F t)) → Th (ev f) (ev (th f)) := fun p => ⟨(p 0).cont, fun t => (p t).deriv⟩
  refine transport (T := t₀) (A := fun t => D.pt t (ev (full 0 0) t) (ev (full 0 1) t) (ev (full 1 0) t) (ev (full 1 1) t))
    (fun t => by rw [Setup.pt, eP, eQ, eH]) s0 k0 χ0 T0 L0 (eta_pos 0).le η01 η1 (th' pP) (th' pQ) (th' pG) (th' pH)
    (fun t => (pG t).eq) (fun t => (pH t).eq) (by simp [ev_zero, th]) (by simp [ev_zero, th]) (smooth H two_pos) (smooth H one_lt_two)
    (fun t ht => ?_) X0 X1 LX fun t ht => ?_
  --> t : ℝ;  ht : t ∈ Set.Icc 0 t₀
  --> ⊢ ChartOk D.k D.χ (ev cP t) (ev cQ t) (ev cH t) (D.pt t (ev (full 0 0) t) (ev (full 0 1) t) (ev (full 1 0) t) (ev (full 1 1) t)) ∧ Pt.Safe (↑D.L) (D.pt t (ev (full 0 0) t) (ev (full 0 1) t) (ev (full 1 0) t) (ev (full 1 1) t))
  · rw [← eP, ← eQ, ← eH]
    --> ⊢ ChartOk D.k D.χ (lval t D.P) (lval t D.Q) (D.H t) … ∧ …
    refine grid t ht.1 (by push_cast; linarith only [ht.2, T1]) _ _ _ _ ?_ ?_ ?_ ?_
    --> ⊢ |ev (full 0 0) t - lval t D.Z₀| ≤ 0.5 ^ 24
    · rw [l5, (short_ev _ 29 t).1]; /-> ⊢ |ev (full 0 0) t - ev (short 0 (29 + 1)) t| ≤ 0.5 ^ 24 -/ exact rough H two_pos two_pos (mem t ht)
    --> ⊢ |ev (full 0 1) t - lval t D.Z₁| ≤ 0.5 ^ 24
    · rw [l6, (short_ev _ 29 t).1]; /-> ⊢ |ev (full 0 1) t - ev (short 1 (29 + 1)) t| ≤ 0.5 ^ 24 -/ exact rough H two_pos one_lt_two (mem t ht)
    --> ⊢ |ev (full 1 0) t - lval t D.Y₀| ≤ 0.5 ^ 24
    · rw [l7, (short_ev _ 29 t).1]; /-> ⊢ |ev (full 1 0) t - ev (short 2 (29 + 1)) t| ≤ 0.5 ^ 24 -/ exact rough H one_lt_two two_pos (mem t ht)
    --> ⊢ |ev (full 1 1) t - lval t D.Y₁| ≤ 0.5 ^ 24
    · rw [l8, (short_ev _ 29 t).1]; /-> ⊢ |ev (full 1 1) t - ev (short 3 (29 + 1)) t| ≤ 0.5 ^ 24 -/ exact rough H one_lt_two one_lt_two (mem t ht)
  --> t : ℝ;  ht : t ∈ Set.Icc 0 t₀  ⊢ (long)
  · rw [← k2, ← k3, ← k1, ← k4]
    exact ⟨residual H two_pos (mem t ht), residual H one_lt_two (mem t ht)⟩

end Numerics

def setup : Setup where
  sn := 1
  sd := 1
  kn := 8388608
  kd := 17998359
  χn := 17998359
  χd := 8388608
  L := 68
  P := [109951162777… (a table of numbers)

-- Checking these one at a time keeps the memory small.
set_option Elab.async false
theorem upto0 : setup.Upto 0 := setup.upto_zero
theorem upto1 : setup.Upto 2270836168 := setup.upto_next upto0 283854521 4 (by decide +kernel)

-- Left out here: 60 repetitive declarations (upto2, upto3, upto4, …, upto61).

theorem setup_s : setup.s = stiffness := by norm_num [Setup.s, setup, stiffness]

theorem main : Facts → Claim (-0.085128011020603302621973…(29288 characters)) ∧ ¬Claim (-0.085128011020603302621973…(29288 characters)) :=
  Numerics.bounds setup 97849 313496 15 13 _ _ _ setup_s le_rfl (by decide +kernel)
    (by norm_num [Numerics.lam, Numerics.ka, Numerics.kb, Numerics.sig, Numerics.tmax, Setup.k, Setup.χ, Setup.s, setup])
    upto61 (by decide +kernel)

end Main
```
